# Energy of the molecule C₂H₅NO (SMILES CC=NO): bounds proved in Lean

## Problem

I want rigorous lower and upper bounds on the ground-state energy of the molecule C₂H₅NO (SMILES CC=NO), in hartree. It has 32 electrons, whose total spin is free. The Hamiltonian is the nonrelativistic Coulomb one, with fixed point nuclei, and the energy includes their repulsion. The Lean file below gives their positions in bohr.

## Result

The exact value is between -472.713 and -206.905. The bounds differ by 56% of the size of the lower one.

## The claim in Lean 4

```lean
import Mathlib

open MeasureTheory

abbrev Space := EuclideanSpace ℝ (Fin 3)

/-- `N` quantum particles: their masses, their potential energy, and a condition on their wave function. -/
structure Particles (N : ℕ) where
  mass : Fin N → ℝ
  potential : (Fin N → Space) → ℝ
  Allowed : ((Fin N → Space) → ℝ) → Prop

def Particles.IsState {N : ℕ} (S : Particles N) (ψ : (Fin N → Space) → ℝ) : Prop :=
  ContDiff ℝ (⊤ : ℕ∞) ψ ∧ HasCompactSupport ψ ∧ S.Allowed ψ ∧ ∫ x, ψ x ^ 2 = 1

noncomputable def kinetic {N : ℕ} (mass : Fin N → ℝ) (ψ : (Fin N → Space) → ℝ)
    (x : Fin N → Space) : ℝ :=
  ∑ i, ∑ k, fderiv ℝ ψ x (Pi.single i (EuclideanSpace.single k 1)) ^ 2 / (2 * mass i)

noncomputable def Particles.energy {N : ℕ} (S : Particles N) (ψ : (Fin N → Space) → ℝ) : ℝ :=
  ∫ x, (kinetic S.mass ψ x + S.potential x * ψ x ^ 2)

noncomputable def Particles.groundEnergy {N : ℕ} (S : Particles N) : ℝ :=
  sInf (S.energy '' {ψ | S.IsState ψ})

/-- The Pauli principle for electrons, of which the first `up` have spin up and the rest spin down. -/
def Pauli {N : ℕ} (up : ℕ) (ψ : (Fin N → Space) → ℝ) : Prop :=
  ∀ i j : Fin N, i ≠ j → (i.val < up ↔ j.val < up) → ∀ x, ψ (x ∘ Equiv.swap i j) = -ψ x

/-- The Coulomb energy of electrons at `x`, among nuclei given as (charge, position). -/
noncomputable def coulomb {N : ℕ} (nuclei : List (ℝ × Space)) (x : Fin N → Space) : ℝ :=
  ∑ i, ((∑ j ∈ Finset.Iio i, 1 / ‖x i - x j‖) - (nuclei.map fun n => n.1 / ‖x i - n.2‖).sum)

/-- The Coulomb repulsion of the nuclei, with each pair counted once. -/
noncomputable def nuclearRepulsion : List (ℝ × Space) → ℝ
  | [] => 0
  | n :: rest => (rest.map fun m => n.1 * m.1 / ‖n.2 - m.2‖).sum + nuclearRepulsion rest

/-- `N` electrons, `up` of them with spin up, among fixed nuclei. -/
noncomputable def molecule (N up : ℕ) (nuclei : List (ℝ × Space)) : Particles N where
  mass _ := 1
  potential x := coulomb nuclei x + nuclearRepulsion nuclei
  Allowed := Pauli up

/-- The same particles, with a further condition on their wave function. -/
def Particles.restrict {N : ℕ} (S : Particles N) (P : ((Fin N → Space) → ℝ) → Prop) : Particles N :=
  { S with Allowed := fun ψ => S.Allowed ψ ∧ P ψ }

/-- The same particles, with `V` added to their potential energy. -/
def Particles.perturb {N : ℕ} (S : Particles N) (V : (Fin N → Space) → ℝ) : Particles N :=
  { S with potential := fun x => S.potential x + V x }

/-- The energy levels, by the min-max principle. They are counted from 0, with multiplicity. -/
noncomputable def Particles.level {N : ℕ} (S : Particles N) (k : ℕ) : ℝ :=
  sInf {E | ∃ ψ : Fin (k + 1) → (Fin N → Space) → ℝ, ∀ c : Fin (k + 1) → ℝ, ∑ a, c a ^ 2 = 1 →
    S.IsState (∑ a, c a • ψ a) ∧ S.energy (∑ a, c a • ψ a) ≤ E}

noncomputable def mean {N : ℕ} (f ψ : (Fin N → Space) → ℝ) : ℝ :=
  ∫ x, f x * ψ x ^ 2

/-- The value of `A` in the ground state, or its least value if there are several: the lower limit of
`A ψ` as the energy of `ψ` tends to the lowest. -/
noncomputable def Particles.groundValue {N : ℕ} (S : Particles N) (A : ((Fin N → Space) → ℝ) → ℝ) : ℝ :=
  sSup {a | ∃ ε > 0, ∀ ψ, S.IsState ψ → S.energy ψ ≤ S.groundEnergy + ε → a ≤ A ψ}

noncomputable def nuclei : List (ℝ × Space) :=
  [(6, !₂[0, 0.933, 2.778]), (6, !₂[0, -1.264, 1.018]), (7, !₂[0, -1.255, -1.363]),
   (8, !₂[0, 1.102, -2.552]), (1, !₂[0.031, 2.692, 1.719]), (1, !₂[-1.682, 0.872, 3.962]),
   (1, !₂[1.647, 0.838, 4.009]), (1, !₂[0, -3.142, 1.828]), (1, !₂[0.001, 0.693, -4.332])]

noncomputable def quantity : ℝ :=
  (molecule 32 16 nuclei).groundEnergy

def Claim (bound : ℝ) : Prop :=
  bound ≤ quantity
```

## Numerical facts

These assertions were checked in ball arithmetic. The proof assumes them, as the proposition `Facts` about exact real numbers, with their definitions in the namespace `Numerics`. A body of `...` stands for an array in the certificate.

```python
def Z(a:Nat)->Real: ...
def XI(a:Nat,k:Nat)->Real: ...
def al(p:Nat)->Real: ...
def ce(p:Nat,k:Nat)->Real: ...
def C0(i:Nat,p:Nat)->Real: ...
def ka(k:Nat)->Real: ...
def ga(k:Nat)->Real: ...
def qb(k:Nat,l:Nat)->Real: ...
def qq(k:Nat,a:Nat,l:Nat)->Real: ...
def hc(a:Nat,j:Nat)->Real: ...
def ht(a:Nat,j:Nat)->Real: ...
def RR(a:Nat)->Nat: ...
def DD(a:Nat,b:Nat)->Nat: ...
def LL(a:Nat,i:Nat)->Real: ...
def MM(b:Nat,i:Nat,a:Nat)->Real: ...
def mu()->Real: ...
def X(a:Nat,k:Nat)->Real:
    return XI(a,k)/1000
def dn(a:Nat,b:Nat)->Real:
    return sum((X(a,k)-X(b,k))**2 for k in range(3))
def ov(a:Real,b:Real,d:Real)->Real:
    return exp(-(a*b/(a+b))*d)*sqrt(pi/(a+b))**3
def bo(p:Real,d:Real)->Real:
    return 2/sqrt(pi)*sqrt(p)*boys(0,p*d)
@table(82,82)
def S(p:Nat,q:Nat)->Real:
    return ov(al(p),al(q),sum((ce(p,k)-ce(q,k))**2 for k in range(3)))
@table(82,82,3)
def P(p:Nat,q:Nat,k:Nat)->Real:
    return (al(p)*ce(p,k)+al(q)*ce(q,k))/(al(p)+al(q))
@table(17,16,82)
def GS(k:Nat,i:Nat,r:Nat)->Real:
    return C0(i,r) if k==0 else (GS(k-1,i,r) if i<k else GS(k-1,i,r)-sum(GS(k-1,i,p)*GS(k-1,k-1,q)*S(p,q) for p in range(82) for q in range(82))/sum(GS(k-1,k-1,p)*GS(k-1,k-1,q)*S(p,q) for p in range(82) for q in range(82))*GS(k-1,k-1,r))
@table(17,16)
def NN(k:Nat,i:Nat)->Real:
    return sum(GS(k,i,p)*GS(k,i,q)*S(p,q) for p in range(82) for q in range(82))
def CC(i:Nat,p:Nat)->Real:
    return GS(16,i,p)/sqrt(NN(16,i))
@table(82,82)
def DM(p:Nat,q:Nat)->Real:
    return sum(CC(i,p)*CC(i,q) for i in range(16))
def TT(k:Nat,p:Nat,q:Nat)->Real:
    return 4*al(p)*al(q)*S(p,q)*(1/(2*(al(p)+al(q)))+(P(p,q,k)-ce(p,k))*(P(p,q,k)-ce(q,k)))
def VV(a:Nat,p:Nat,q:Nat)->Real:
    return S(p,q)*bo(al(p)+al(q),sum((P(p,q,k)-X(a,k))**2 for k in range(3)))
def ER(p:Nat,q:Nat,r:Nat,s:Nat)->Real:
    return S(p,q)*S(r,s)*bo((al(p)+al(q))*(al(r)+al(s))/((al(p)+al(q))+(al(r)+al(s))),sum((P(p,q,k)-P(r,s,k))**2 for k in range(3)))
def uu(t:Real,r:Real)->Real:
    return max(1-r/t,0)
def vv(t:Real,r:Real)->Real:
    return (1+uu(t,r))/max(r,t)+uu(t,r)/t
def UU(a:Nat,r:Real)->Real:
    return sum(ga(k)*qq(k,a,l)*ov(ka(k),qb(k,l),r**2) for k in range(8) for l in range(4))
def ww(r:Real)->Real:
    return sum(ga(k)*ga(k)*ov(ka(k),ka(k),r**2) for k in range(8))
def low(a:Nat,r:Real,s:Real)->Real:
    return UU(a,s)-sum(max(hc(a,j)*vv(ht(a,j),r),hc(a,j)*vv(ht(a,j),s)) for j in range(16))-max(sum(max(hc(a,j)*uu(ht(a,j),r)**2,hc(a,j)*uu(ht(a,j),s)**2) for j in range(16)),sum(max(-hc(a,j)*uu(ht(a,j),r)**2,-hc(a,j)*uu(ht(a,j),s)**2) for j in range(16)))**2/2
def sub(i:Nat)->Nat:
    return 2000 if i<72 else (300 if i<200 else 10)
NR=sum(Z(a)*Z(b)/sqrt(dn(a,b)) if a<b else 0 for a in range(9) for b in range(9))
QQ=sum(qq(k,a,l)*qq(k,b,m)*ov(qb(k,l),qb(k,m),dn(a,b)) for k in range(8) for a in range(9) for l in range(4) for b in range(9) for m in range(4))
EE=sum((4*(DM(p,q)*DM(r,s))-2*(DM(p,s)*DM(r,q)))*ER(p,q,r,s) for p in range(82) for q in range(82) for r in range(82) for s in range(82))
UP=sum(2*sum(DM(p,q)*TT(k,p,q) for p in range(82) for q in range(82)) for k in range(3))/2+(EE/2-sum(Z(a)*(2*sum(DM(p,q)*VV(a,p,q) for p in range(82) for q in range(82))) for a in range(9))+NR)
assert all(0<al(p) for p in range(82)) and all(0<NN(k,i) for k in range(17) for i in range(16))
assert all(0<ka(k) and 0<=ga(k) and all(0<qb(k,l) and all(0<=qq(k,a,l) for a in range(9)) for l in range(4)) for k in range(8))
assert all(0<=Z(a) and RR(a)<=2000 and sum(hc(a,j) for j in range(16))==Z(a) and LL(a,2000)<=-Z(a)/40 and all(0<ht(a,j) and ht(a,j)<=real(RR(a))/50 for j in range(16)) for a in range(9))
assert all(a==b or (RR(a)+RR(b)<=DD(a,b) and real(DD(a,b))<=50*sqrt(dn(a,b)) and 50*sqrt(dn(a,b))<real(DD(a,b))+1) for a in range(9) for b in range(9))
assert all(LL(a,i)<=low(a,(real(i)+real(j)/sub(i))/50,(real(i)+(real(j)+1)/sub(i))/50) for a in range(9) for i in range(2000) for j in range(sub(i)))
assert all(mu()<=sum(MM(b,i,a) for a in range(9)) and MM(b,i,b)<=LL(b,i) and all(a==b or j+RR(b)<i+RR(a) or i+j+2<=DD(a,b) or i+DD(a,b)+2<=j or MM(b,i,a)<=LL(a,j) for a in range(9) for j in range(2001)) for b in range(9) for i in range(2001))
assert all((real(i)+1)/2000*ww(real(i)/2000)<=1 for i in range(400000)) and sum(ga(k)*ga(k)*(2/ka(k)*sqrt(pi/(ka(k)+ka(k)))**3) for k in range(8))<=200
assert all(DD(a,b)<2000 for a in range(9) for b in range(9))
#G
assert Z(0)==6 and Z(1)==6 and Z(2)==7 and Z(3)==8 and Z(4)==1 and Z(5)==1 and Z(6)==1 and Z(7)==1 and Z(8)==1 and XI(0,0)==0 and XI(0,1)==933 and XI(0,2)==2778 and XI(1,0)==0 and XI(1,1)==-1264 and XI(1,2)==1018 and XI(2,0)==0 and XI(2,1)==-1255 and XI(2,2)==-1363 and XI(3,0)==0 and XI(3,1)==1102 and XI(3,2)==-2552 and XI(4,0)==31 and XI(4,1)==2692 and XI(4,2)==1719 and XI(5,0)==-1682 and XI(5,1)==872 and XI(5,2)==3962 and XI(6,0)==1647 and XI(6,1)==838 and XI(6,2)==4009 and XI(7,0)==0 and XI(7,1)==-3142 and XI(7,2)==1828 and XI(8,0)==1 and XI(8,1)==693 and XI(8,2)==-4332
assert -472.713<=32*mu()-16*ww(0)-QQ/2+NR and UP<-206.905
```

The certificate's arrays, by value or by size: Z = [6.0, 6.0, 7.0, 8.0, 1.0, 1.0, 1.0, 1.0, 1.0]; XI: 9 × 3; al: 82; ce: 82 × 3; C0: 16 × 82; ka = [22.0, 13.75, 5.5, 2.4444444444444446, 1.0, 0.36666666666666664, 0.11, 0.018333333333333333]; ga: 8; qb: 8 × 4; qq: 8 × 9 × 4; hc: 9 × 16; ht: 9 × 16; RR = [74, 60, 59, 64, 28, 28, 28, 42, 27]; DD: 9 × 9; LL: 9 × 2001; MM: 9 × 2001 × 9; mu = -2.5069255526139296.

## Proof

Comments that start with `-->` or `/->` are Lean's own output: what is new in the first goal and its hypotheses before the next tactic, apart from very long entries. In them, … is a subterm that hasn't changed since that goal or hypothesis was last shown.

```lean
noncomputable section
open MeasureTheory Real Finset Filter Topology
section
variable {α β ι:Type*} [MeasureSpace α] [MeasureSpace β] {f h:α→ℝ} {v w:ℝ}
structure HI (f:α→ℝ) (v:ℝ):Prop where
 i:Integrable f
 e:∫ x,f x=v
lemma HI.c (H:HI f v) (a:∀x,h x=f x) (b:w=v):HI h w := by rwa [funext a,b]
lemma HI.add (H:HI f v) (G:HI h w):HI (fun x=>f x+h x) (v+w) := ⟨H.i.add G.i,by rw [integral_add H.i G.i,H.e,G.e]⟩
lemma HI.sub (H:HI f v) (G:HI h w):HI (fun x=>f x-h x) (v-w) := ⟨H.i.sub G.i,by rw [integral_sub H.i G.i,H.e,G.e]⟩
lemma HI.m (H:HI f v) (c:ℝ):HI (fun x=>c*f x) (c*v) := ⟨H.i.const_mul c,by rw [integral_const_mul,H.e]⟩
lemma HI.d (H:HI f v) (c:ℝ):HI (fun x=>f x/c) (v/c) := ⟨H.i.div_const c,by rw [integral_div,H.e]⟩
lemma hs (s:Finset ι) {f:ι→α→ℝ} {v:ι→ℝ} (H:∀i∈s,HI (f i) (v i)):HI (fun x=>∑i∈s,f i x) (∑i∈s,v i) :=
 ⟨integrable_finset_sum _ fun i h=>(H i h).i,by rw [integral_finset_sum _ fun i h=>(H i h).i];exact sum_congr rfl fun i h=>(H i h).e⟩
lemma hr (n:ℕ) {f:ℕ→α→ℝ} {v:ℕ→ℝ} (H:∀i<n,HI (f i) (v i)):HI (fun x=>∑i∈range n,f i x) (∑i∈range n,v i) := hs _ fun i h=>H i (mem_range.1 h)
lemma hu [Fintype ι] {f:ι→α→ℝ} {v:ι→ℝ} (H:∀i,HI (f i) (v i)):HI (fun x=>∑i,f i x) (∑i,v i) := hs _ fun i _=>H i
lemma HI.le (H:HI f v) (G:HI h w) (l:∀ᵐ x,f x≤ h x):v≤ w := by rw [←H.e,←G.e];exact integral_mono_ae H.i G.i l
lemma HI.mp (H:HI f v) {e:β→α} (m:MeasurePreserving e):HI (fun x=>f (e x)) v :=
 ⟨m.integrable_comp_of_integrable H.i,by rw [←integral_map m.aemeasurable (by rw [m.map_eq];exact H.i.1),m.map_eq,H.e]⟩
lemma hpi [SigmaFinite (volume:Measure α)] [Fintype ι] {f:ι→α→ℝ} {v:ι→ℝ} (H:∀i,HI (f i) (v i)):HI (fun x:ι→α=>∏i,f i (x i)) (∏i,v i) := …  -- left out, as it's much like another proof
lemma HI.p [SigmaFinite (volume:Measure α)] [SigmaFinite (volume:Measure β)] {h:β→ℝ} (H:HI f v) (G:HI h w):HI (fun x:α×β=>f x.1*h x.2) (v*w) :=
 ⟨H.i.mul_prod G.i,by rw [←H.e,←G.e];exact integral_prod_mul f h⟩
end
lemma pe {n} (i:Fin (n+1)) (f:Fin (n+1)→ℝ):∏k∈univ.erase i,f k=∏k,f (i.succAbove k) := by
 rw [Fin.univ_succAbove n i,erase_cons,Finset.prod_map];rfl
lemma pe2 (i:Fin 32) (j:Fin 31) (f:Fin 32→ℝ):∏k∈(univ.erase i).erase (i.succAbove j),f k=∏k,f (i.succAbove (j.succAbove k)) := by
 rw [←filter_ne' (univ.erase i),prod_filter,pe,Fin.prod_univ_succAbove _ j];/-> ⊢ ((if i.succAbove j ≠ i.succAbove j then f (i.succAbove j) else 1) * ∏ i_1, if i.succAbove (j.succAbove i_1) ≠ i.succAbove j then f (i.succAbove (j.succAbove i_1)) else 1) = … -/ simp
abbrev Cf:=Fin 32→Space
lemma one {f:Fin 32→Space→ℝ} {v:Fin 32→ℝ} (H:∀k,HI (f k) (v k)) {u:Space→ℝ} {w} (U:HI u w) (i):HI (fun x:Cf=>u (x i)*∏k∈univ.erase i,f k (x k)) (w*∏k∈univ.erase i,v k) := by
 simp only [pe]
 --> ⊢ HI (fun x => u (x i) * ∏ k, f (i.succAbove k) (x (i.succAbove k))) (w * ∏ k, v (i.succAbove k))
 exact (U.p (hpi fun k=>H (i.succAbove k))).mp (volume_preserving_piFinSuccAbove (fun _=>Space) i)
lemma two {f:Fin 32→Space→ℝ} {v:Fin 32→ℝ} (H:∀k,HI (f k) (v k)) {u:Space×Space→ℝ} {w} (U:HI u w) (i j) (h:j≠i):HI (fun x:Cf=>u (x i,x j)*∏k∈(univ.erase i).erase j,f k (x k)) (w*∏k∈(univ.erase i).erase j,v k) := by
 obtain ⟨j,rfl⟩:=Fin.exists_succAbove_eq h
 --> j : Fin 31;  h : i.succAbove j ≠ i
 --> ⊢ HI (fun x => u (x i, x (i.succAbove j)) * ∏ k ∈ (univ.erase i).erase (i.succAbove j), f k (x k)) (w * ∏ k ∈ (univ.erase i).erase (i.succAbove j), v k)
 simp only [pe2]
 --> ⊢ HI (fun x => u (x i, x (i.succAbove j)) * ∏ k, f (i.succAbove (j.succAbove k)) (x (i.succAbove (j.succAbove k)))) (w * ∏ k, v (i.succAbove (j.succAbove k)))
 exact ((((U.p (hpi fun k=>H (i.succAbove (j.succAbove k)))).mp (volume_preserving_prodAssoc.symm _)).mp ((MeasurePreserving.id (volume:Measure Space)).prod (volume_preserving_piFinSuccAbove (fun _=>Space) j))).mp (volume_preserving_piFinSuccAbove (fun _=>Space) i))
def g (a:ℝ) (A x:Space):=exp (-a*‖x-A‖^2)
lemma ns (x y:Space):‖x-y‖^2=∑k,(x k-y k)^2 := by simp [EuclideanSpace.norm_sq_eq]
lemma gp (a A x):g a A x=∏k,exp (-a*(x k-A k)^2) := by rw [g,ns,mul_sum,exp_sum]
lemma g1 {a:ℝ} (h:0<a):HI (fun x:ℝ=>exp (-a*x^2)) √(π/a) := ⟨integrable_exp_neg_mul_sq h,integral_gaussian a⟩
lemma sp {f:Fin 3→ℝ→ℝ} {v:Fin 3→ℝ} (H:∀k,HI (f k) (v k)) (A:Space):HI (fun x:Space=>∏k,f k (x k-A k)) (∏k,v k) :=
 (hpi fun k=>(H k).mp (measurePreserving_sub_right volume (A k))).mp (PiLp.volume_preserving_ofLp (Fin 3))
lemma gi {a} (h:0<a) (A):HI (g a A) (√(π/a)^3) := (sp (fun _=>g1 h) A).c (gp a A) (Fin.prod_const _ _).symm
def mid (a b:ℝ) (A B:Space):Space:=WithLp.toLp 2 fun k=>(a*A k+b*B k)/(a+b)
lemma gg {a b} (h:0<a+b) (A B x):g a A x*g b B x=exp (-(a*b/(a+b))*‖A-B‖^2)*g (a+b) (mid a b A B) x := by
 simp only [g,←exp_add,ns,mid,Fin.sum_univ_three];congr 1;field_simp;ring
open Numerics
lemma go {a b} (h:0<a+b) (A B):HI (fun x=>g a A x*g b B x) (ov a b (‖A-B‖^2)) := ((gi h _).m _).c (gg h A B) rfl
lemma gm1 {a:ℝ} (h:0<a) (b c:ℝ):HI (fun x:ℝ=>(x+b)*(x+c)*exp (-a*x^2)) ((1/(2*a)+b*c)*√(π/a)) := by
 have i0:=(g1 h).i
 --> i0 : Integrable (fun x => rexp (-a * x ^ 2)) volume
 have i1:=integrable_mul_exp_neg_mul_sq h
 --> i1 : Integrable (fun x => x * rexp (-a * x ^ 2)) volume
 have i2:Integrable fun x:ℝ=>x^2*exp (-a*x^2):=by simpa using integrable_rpow_mul_exp_neg_mul_sq h (s:=2) (by norm_num)
 have I:=i0.sub ((i2.add (i1.const_mul (b+c))).const_mul (2*a))
 --> I : Integrable ((fun x => rexp (-a * x ^ 2)) - fun x => 2 * a * ((fun x => x ^ 2 * rexp (-a * x ^ 2)) + fun x => (b + c) * (x * rexp (-a * x ^ 2))) x) volume
 have J:=HI.mk I (integral_eq_zero_of_hasDerivAt_of_integrable (fun x=>by
  --> x : ℝ
  --> ⊢ HasDerivAt ((fun x => x * rexp (-a * x ^ 2)) + fun x => (b + c) * rexp (-a * x ^ 2)) (((fun x => rexp (-a * x ^ 2)) - fun x => 2 * a * ((fun x => x ^ 2 * rexp (-a * x ^ 2)) + fun x => (b + c) * (x * rexp (-a * x ^ 2))) x) x) x
  have e:=((hasDerivAt_pow 2 x).const_mul (-a)).exp
  --> e : HasDerivAt (fun x => rexp (-a * x ^ 2)) (rexp (-a * x ^ 2) * (-a * (↑2 * x ^ (2 - 1)))) x
  exact (((hasDerivAt_id' x).mul e).add (e.const_mul (b+c))).congr_deriv (by simp;ring)) I (i1.add (i0.const_mul (b+c))))
 --> J : HI ((fun x => rexp (-a * x ^ 2)) - fun x => 2 * a * ((fun x => x ^ 2 * rexp (-a * x ^ 2)) + fun x => (b + c) * (x * rexp (-a * x ^ 2))) x) 0
 exact (((g1 h).m (1/(2*a)+b*c)).sub (J.d (2*a))).c (fun x=>by simp only [Pi.sub_apply,Pi.add_apply];field_simp;ring) (by ring)
lemma gm {a} (h:0<a) (A:Space) (k) (b c:ℝ):HI (fun x:Space=>(x k-b)*(x k-c)*g a A x) ((1/(2*a)+(A k-b)*(A k-c))*√(π/a)^3) := by
 have H (l:Fin 3):HI (fun x:ℝ=>(if l=k then (x+(A k-b))*(x+(A k-c)) else 1)*exp (-a*x^2)) ((if l=k then 1/(2*a)+(A k-b)*(A k-c) else 1)*√(π/a)):=by
  split_ifs;/-> h✝ : l = k  ⊢ HI (fun x => … * rexp (-a * x ^ 2)) ((1 / (2 * a) + (A.ofLp k - b) * (A.ofLp k - c)) * √(π / a)) -/ exacts [gm1 h _ _,(g1 h).m 1]
 simpa only [prod_mul_distrib,prod_ite_eq',mem_univ,if_true,sub_add_sub_cancel,Fin.prod_const,gp] using sp H A
lemma subst {p:ℝ} (h:0<p) (D:ℝ):∫t in Set.Ioi (0:ℝ),ov p (t^2) D=√(π/p)^3*√p*∫u in (0:ℝ)..1,exp (-(p*D)*u^2) := …  -- left out, as it's proved elsewhere
lemma cou {α} [MeasureSpace α] [SigmaFinite (volume:Measure α)] {F d:α→ℝ} (mF:Measurable F) (md:Measurable d) (F0:∀x,0≤F x) (d0:∀x,0≤ d x) {p A D:ℝ} (h:0<p)
 (H:∀t:ℝ,0<t→HI (fun x=>F x*exp (-t^2*d x^2)) (A*ov p (t^2) D)):HI (fun x=>1/d x*F x) (A*√(π/p)^3*bo p D) := by
 have J:IntegrableOn (fun t:ℝ=>ov p (t^2) D) (Set.Ioi 0):=by
  apply Integrable.of_integral_ne_zero;rw [subst h]
  --> ⊢ √(π / p) ^ 3 * √p * ∫ (u : ℝ) in 0..1, rexp (-(p * D) * u ^ 2) ≠ 0
  have:0<∫u in (0:ℝ)..1,exp (-(p*D)*u^2):=intervalIntegral.intervalIntegral_pos_of_pos (Continuous.intervalIntegrable (by fun_prop) _ _) (fun _=>exp_pos _) one_pos
  positivity
 have m:=ae_restrict_mem (μ:=volume) (measurableSet_Ioi (a:=(0:ℝ)))
 --> m : ∀ᵐ (x : ℝ) ∂volume.restrict (Set.Ioi 0), x ∈ Set.Ioi 0
 have I:Integrable (fun z:ℝ×α=>F z.2*exp (-z.1^2*d z.2^2)) ((volume.restrict (Set.Ioi 0)).prod volume):=by
  refine (integrable_prod_iff (Measurable.aestronglyMeasurable (by fun_prop))).2 ⟨m.mono fun t a=>(H t a).i,(J.const_mul A).congr (m.mono fun t a=>?_)⟩
  --> t : ℝ;  a : t ∈ Set.Ioi 0
  --> ⊢ (fun x => A * ov p (x ^ 2) D) t = (fun x => ∫ (y : α), ‖F (x, y).2 * rexp (-(x, y).1 ^ 2 * d (x, y).2 ^ 2)‖) t
  simp only [norm_mul,norm_of_nonneg (F0 _),norm_of_nonneg (exp_pos _).le,(H t a).e]
 have K:=HI.mk I.integral_prod_right ((integral_prod_symm _ I).symm.trans ((integral_prod _ I).trans (integral_congr_ae (m.mono fun t a=>(H t a).e))))
 --> K : HI (fun y => ∫ (x : ℝ) in Set.Ioi 0, F (x, y).2 * rexp (-(x, y).1 ^ 2 * d (x, y).2 ^ 2)) (∫ (a : ℝ) in Set.Ioi 0, A * ov p (a ^ 2) D)
 refine (K.m (2/√π)).c (fun x=>?_) ?_
 --> x : α
 --> ⊢ 1 / d x * F x = 2 / √π * ∫ (x_1 : ℝ) in Set.Ioi 0, F (x_1, x).2 * rexp (-(x_1, x).1 ^ 2 * d (x_1, x).2 ^ 2)
 · have e (t:ℝ):exp (-t^2*d x^2)=exp (-(d x*d x)*t^2):=by congr 1;/-> ⊢ -t ^ 2 * d x ^ 2 = -(d x * d x) * t ^ 2 -/ ring
   simp only [e];rw [integral_const_mul,integral_gaussian_Ioi,sqrt_div pi_pos.le,sqrt_mul_self (d0 x)];/-> ⊢ 1 / d x * F x = 2 / √π * (F x * (√π / d x / 2)) -/ field_simp
 --> ⊢ A * √(π / p) ^ 3 * bo p D = 2 / √π * ∫ (a : ℝ) in Set.Ioi 0, A * ov p (a ^ 2) D
 · rw [integral_const_mul,subst h];simp only [bo,boys,mul_zero,pow_zero,one_mul,neg_mul];/-> ⊢ A * √(π / p) ^ 3 * (2 / √π * √p * ∫ (t : ℝ) in 0..1, rexp (-(p * D * t ^ 2))) = 2 / √π * (A * (√(π / p) ^ 3 * √p * ∫ (t : ℝ) in 0..1, rexp (-(p * D * t ^ 2)))) -/ ring
lemma gv {p} (h:0<p) (A B:Space):HI (fun x=>1/‖x-B‖*g p A x) (1*√(π/p)^3*bo p (‖A-B‖^2)) :=
 cou (by fun_prop) (by fun_prop) (fun _=>(exp_pos _).le) (fun _=>norm_nonneg _) h fun t _=>(go (a:=p) (b:=t^2) (by positivity) A B).c (fun _=>rfl) (one_mul _)
lemma ge {p q} (h:0<p) (k:0<q) (A B:Space):HI (fun x:Space×Space=>1/‖x.1-x.2‖*(g p A x.1*g q B x.2)) (√(π/p)^3*√(π/q)^3*bo (p*q/(p+q)) (‖A-B‖^2)) := by
 have e:√(π/p)^3*√(π/q)^3=√(π/(p+q))^3*√(π/(p*q/(p+q)))^3:=by
  rw [←mul_pow,←mul_pow,←sqrt_mul (by positivity),←sqrt_mul (by positivity)];congr 2;/-> ⊢ π / p * (π / q) = π / (p + q) * (π / (p * q / (p + q))) -/ field_simp
 rw [e]
 --> ⊢ HI … (√(π / (p + q)) ^ 3 * √(π / (p * q / (p + q))) ^ 3 * bo (p * q / (p + q)) (‖A - B‖ ^ 2))
 refine cou (by unfold g;fun_prop) (by fun_prop) (fun _=>by unfold g;positivity) (fun _=>norm_nonneg _) (by positivity) fun t _=>?_
 --> t : ℝ;  x✝ : 0 < t
 --> ⊢ HI (fun x => g p A x.1 * g q B x.2 * rexp (-t ^ 2 * ‖x.1 - x.2‖ ^ 2)) (√(π / (p + q)) ^ 3 * ov (p * q / (p + q)) (t ^ 2) (‖A - B‖ ^ 2))
 have a (x):HI (fun y=>g p A x*g q B y*exp (-t^2*‖x-y‖^2)) (√(π/(q+t^2))^3*(g p A x*g (q*t^2/(q+t^2)) B x)):=
  ((go (a:=q) (b:=t^2) (by positivity) B x).m (g p A x)).c (fun y=>by rw [norm_sub_rev,mul_assoc];rfl) (by rw [norm_sub_rev];unfold ov g;/-> x : Space  ⊢ √(π / (q + t ^ 2)) ^ 3 * (rexp (-p * ‖x - A‖ ^ 2) * rexp (-(q * t ^ 2 / (q + t ^ 2)) * ‖x - B‖ ^ 2)) = rexp (-p * ‖x - A‖ ^ 2) * (rexp (-(q * t ^ 2 / (q + t ^ 2)) * ‖x - B‖ ^ 2) * √(π / (q + t ^ 2)) ^ 3) -/ ring)
 have b:=(go (a:=p) (b:=q*t^2/(q+t^2)) (by positivity) A B).m (√(π/(q+t^2))^3)
 --> b : HI (fun x => √(π / (q + t ^ 2)) ^ 3 * (g p A x * g (q * t ^ 2 / (q + t ^ 2)) B x)) (√(π / (q + t ^ 2)) ^ 3 * ov p (q * t ^ 2 / (q + t ^ 2)) (‖A - B‖ ^ 2))
 have I:Integrable (fun x:Space×Space=>g p A x.1*g q B x.2*exp (-t^2*‖x.1-x.2‖^2)) (volume.prod volume):=by
  refine (integrable_prod_iff (Continuous.aestronglyMeasurable (by unfold g;fun_prop))).2 ⟨ae_of_all _ fun x=>(a x).i,b.i.congr (ae_of_all _ fun x=>(a x).e.symm.trans (by simp [g]))⟩
 refine ⟨I,(integral_prod _ I).trans ?_⟩
 --> ⊢ ∫ (x : Space) (y : Space), g p A (x, y).1 * g q B (x, y).2 * rexp (-t ^ 2 * ‖(x, y).1 - (x, y).2‖ ^ 2) = √(π / (p + q)) ^ 3 * …
 simp only [(a _).e,b.e,ov]
 --> ⊢ √(π / (q + t ^ 2)) ^ 3 * (rexp (-(p * (q * t ^ 2 / (q + t ^ 2)) / (p + q * t ^ 2 / (q + t ^ 2))) * ‖A - B‖ ^ 2) * √(π / (p + q * t ^ 2 / (q + t ^ 2))) ^ 3) = √(π / (p + q)) ^ 3 * (rexp (-(p * q / (p + q) * t ^ 2 / (p * q / (p + q) + t ^ 2)) * ‖A - B‖ ^ 2) * √(π / (p * q / (p + q) + t ^ 2)) ^ 3)
 rw [mul_left_comm,mul_left_comm (√_^3)];congr 1
 --> ⊢ rexp (-(p * (q * t ^ 2 / (q + t ^ 2)) / (p + q * t ^ 2 / (q + t ^ 2))) * ‖A - B‖ ^ 2) = rexp (-(p * q / (p + q) * t ^ 2 / (p * q / (p + q) + t ^ 2)) * ‖A - B‖ ^ 2)
 · congr 3;field_simp;/-> ⊢ p * q + t ^ 2 * (p + q) = p * (q + t ^ 2) + q * t ^ 2 -/ ring
 --> ⊢ √(π / (q + t ^ 2)) ^ 3 * … = √(π / (p + q)) ^ 3 * …
 · rw [←mul_pow,←mul_pow,←sqrt_mul (by positivity),←sqrt_mul (by positivity)];congr 2;field_simp;/-> ⊢ q * p + t ^ 2 * (p + q) = (q + t ^ 2) * p + q * t ^ 2 -/ ring
lemma dom {K u:Cf→ℝ} (I:Integrable fun x=>K x*∏k,g 1 0 (x k)) (c:Continuous u) (s:HasCompactSupport u):Integrable fun x=>K x*u x := by
 have p (x:Cf):∏k,g 1 0 (x k)≠0:=by unfold g;/-> ⊢ ∏ k, rexp (-1 * ‖x k - 0‖ ^ 2) ≠ 0 -/ positivity
 have C:Continuous fun x:Cf=>u x*(∏k,g 1 0 (x k))⁻¹:=c.mul (Continuous.inv₀ (by unfold g;fun_prop) p)
 obtain ⟨b,h⟩:=C.bounded_above_of_compact_support s.mul_right
 --> b : ℝ;  h : ∀ (x : Cf), ‖u x * (∏ k, g 1 0 (x k))⁻¹‖ ≤ b
 exact (I.mul_bdd C.aestronglyMeasurable (ae_of_all _ h)).congr (ae_of_all _ fun x=>by have:=p x;dsimp only;/-> x : Cf;  this : ∏ k, g 1 0 (x k) ≠ 0  ⊢ (K x * ∏ k, g 1 0 (x k)) * (u x * (∏ k, g 1 0 (x k))⁻¹) = K x * u x -/ field_simp)
lemma i1 (i R) {u:Cf→ℝ} (c:Continuous u) (s:HasCompactSupport u):Integrable fun x:Cf=>1/‖x i-R‖*u x :=
 dom ((one (fun _=>gi one_pos 0) (gv one_pos 0 R) i).c (fun x=>by rw [←mul_prod_erase _ _ (mem_univ i),mul_assoc]) rfl).i c s
lemma i2 (i j) (h:j≠i) {u:Cf→ℝ} (c:Continuous u) (s:HasCompactSupport u):Integrable fun x:Cf=>1/‖x i-x j‖*u x :=
 dom ((two (fun _=>gi one_pos 0) (ge one_pos one_pos 0 0) i j h).c (fun x=>by rw [←mul_prod_erase _ _ (mem_univ i),←mul_prod_erase _ _ (mem_erase.2 ⟨h,mem_univ j⟩)];simp only [mul_assoc]) rfl).i c s
def R (a:ℕ):Space:=WithLp.toLp 2 fun k=>X a k
lemma dne (a b):dn a b=‖R a-R b‖^2 := by rw [ns,dn,sum_range];/-> ⊢ ∑ i, (X a ↑i - X b ↑i) ^ 2 = ∑ k, ((R a).ofLp k - (R b).ofLp k) ^ 2 -/ rfl
def M:=molecule 32 16 nuclei
def ev (i:Fin 32) (k:Fin 3):Cf:=Pi.single i (EuclideanSpace.single k 1)
def Pot (x:Cf):=(∑i,∑j∈Iio i,1/‖x i-x j‖)-(∑a∈range 9,Z a*∑i,1/‖x i-R a‖)+NR
def Kin (ψ:Cf→ℝ) (x:Cf):=(∑k,∑i,fderiv ℝ ψ x (ev i k)^2)/2
lemma en (F:Facts) (ψ):M.energy ψ=∫x,Kin ψ x+Pot x*ψ x^2 := by
 have n:nuclei=(List.range 9).map fun a=>(Z a,R a):=by
  have h:=F.2.2.2.2.2.2.2.2.1
  have r a:R a=!₂[X a 0,X a 1,X a 2]:=by ext k;/-> k : Fin 3  ⊢ (R a).ofLp k = !₂[X a 0, X a 1, X a 2].ofLp k -/ fin_cases k <;> rfl
  simp only [List.range_succ,List.map_append,List.map_cons,r,X,h];norm_num [nuclei]
 have r:nuclearRepulsion nuclei=NR:=by
  simp [n,NR,dne,List.range_succ,nuclearRepulsion,sum_range_succ,add_assoc]
 unfold Particles.energy;congr 1;ext x;congr 1
 --> x : Fin 32 → Space  ⊢ kinetic M.mass ψ x = Kin ψ x
 · rw [Kin,sum_comm];/-> ⊢ kinetic M.mass ψ x = (∑ y, ∑ x_1, (fderiv ℝ ψ x) (ev y x_1) ^ 2) / 2 -/ simp only [kinetic,M,molecule,mul_one,sum_div,ev]
 --> x : Fin 32 → Space  ⊢ M.potential x * ψ x ^ 2 = Pot x * ψ x ^ 2
 · simp only [M,molecule,r,coulomb,Pot,sum_sub_distrib,mul_sum,mul_one_div];rw [sum_comm (s:=range 9),n];/-> ⊢ (∑ x_1, ∑ j < x_1, 1 / ‖x x_1 - x j‖ - ∑ x_1, (List.map (fun n => n.1 / ‖x x_1 - n.2‖) (List.map (fun a => (Z a, R a)) (List.range 9))).sum + NR) * ψ x ^ 2 = (∑ x_1, ∑ j < x_1, 1 / ‖x x_1 - x j‖ - ∑ y, ∑ x_1 ∈ range 9, Z x_1 / ‖x y - R x_1‖ + NR) * ψ x ^ 2 -/ rfl
lemma tri (f:Fin 32→Fin 32→ℝ) (h:∀i j,f i j=f j i):∑i,∑j,f i j=2*(∑i,∑j∈Iio i,f i j)+∑i,f i i := …  -- left out, as it's much like another proof
lemma ibp {f d:Cf→ℝ} (v:Cf) (I:Integrable f) (J:Integrable d) (m:Measurable d) (H:∀ᵐ x:Cf,∀t:ℝ,HasDerivAt (fun t:ℝ=>f (x+t•v)) (d (x+t•v)) t):HI d 0 := by
 have K:Integrable (fun z:ℝ×Cf=>d (z.2+z.1•v)) ((volume.restrict (Set.Ioc 0 1)).prod volume):=by
  refine (integrable_prod_iff (Measurable.aestronglyMeasurable (by fun_prop))).2 ⟨ae_of_all _ fun t=>J.comp_add_right (t•v),?_⟩
  --> ⊢ Integrable (fun x => ∫ (y : Cf), ‖d ((x, y).2 + (x, y).1 • v)‖) (volume.restrict (Set.Ioc 0 1))
  simp only [integral_add_right_eq_self (fun x=>‖d x‖)];/-> ⊢ Integrable (fun x => ∫ (x : Cf), ‖d x‖ ∂volume) (volume.restrict (Set.Ioc 0 1)) -/ exact integrable_const _
 have a:=(integral_prod _ K).symm.trans (integral_prod_symm _ K)
 --> a : ∫ (x : ℝ) in Set.Ioc 0 1, ∫ (y : Cf), d ((x, y).2 + (x, y).1 • v) = ∫ (y : Cf), ∫ (x : ℝ) in Set.Ioc 0 1, d ((x, y).2 + (x, y).1 • v)
 have b:∀ᵐ x:Cf,∫t in Set.Ioc (0:ℝ) 1,d (x+t•v)=f (x+v)-f x:=by
  filter_upwards [H,K.prod_left_ae] with x h k
  --> x : Cf;  h : ∀ (t : ℝ), HasDerivAt (fun t => f (x + t • v)) (d (x + t • v)) t
  --> k : Integrable (fun x_1 => d (x + x_1 • v)) (volume.restrict (Set.Ioc 0 1))
  rw [←intervalIntegral.integral_of_le zero_le_one,intervalIntegral.integral_eq_sub_of_hasDerivAt (fun t _=>h t) ((intervalIntegrable_iff_integrableOn_Ioc_of_le zero_le_one).2 k)];/-> ⊢ f (x + 1 • v) - f (x + 0 • v) = f (x + v) - f x -/ simp
 dsimp only at a
 --> a : ∫ (x : ℝ) in Set.Ioc 0 1, ∫ (y : Cf), d (y + x • v) = ∫ (y : Cf), ∫ (x : ℝ) in Set.Ioc 0 1, d (y + x • v)
 rw [integral_congr_ae b,integral_sub (I.comp_add_right v) I] at a
 --> a : ∫ (x : ℝ) in Set.Ioc 0 1, ∫ (y : Cf), d (y + x • v) = (∫ (a : Cf), f (a + v)) - ∫ (a : Cf), f a
 exact ⟨J,by simpa [integral_add_right_eq_self] using a⟩
lemma aen (l:Cf→ₗ[ℝ]ℝ) (h:Function.Surjective l) (c:ℝ):∀ᵐ x,l x≠c :=
 (ae_comp_linearMap_mem_iff l volume volume h (measurableSet_singleton c).compl).2 (Measure.ae_ne volume c)
def co (i:Fin 32) (k:Fin 3):Cf→ₗ[ℝ]ℝ:=⟨⟨fun x=>x i k,fun _ _=>rfl⟩,fun _ _=>rfl⟩
lemma ae1 (i k c):∀ᵐ x:Cf,x i k≠c := aen (co i k) (fun y=>⟨fun _=>WithLp.toLp 2 fun _=>y,rfl⟩) c
lemma ae2 (i j):∀ᵐ x:Cf,j≠i→x i≠x j := by
 by_cases h:j=i
 --> h : j = i
 · simp [h]
 --> h : ¬j = i
 filter_upwards [aen (co i 0-co j 0) (fun y=>⟨y•ev i 0,by change (y•ev i 0) i 0-(y•ev i 0) j 0=y;simp [ev,h]⟩) 0] with x a _ b
 --> x : Cf;  a : (co i 0 - co j 0) x ≠ 0;  a✝ : j ≠ i;  b : x i = x j  ⊢ False
 exact a (show x i 0-x j 0=0 by simp [b])
lemma hin (x:ℝ):HasDerivAt (fun x:ℝ=>max x 0^2) (2*max x 0) x := …  -- left out, as it's much like another proof
def nv (y:Space) (k):=y k/‖y‖
lemma nb (y k):|nv y k|≤1 := by rw [nv,abs_div,abs_norm];exact div_le_one_of_le₀ (PiLp.norm_apply_le y k) (norm_nonneg _)
lemma nsum {y:Space} (h:‖y‖≠0):∑k,nv y k^2=1 := by
 simp only [nv,div_pow,←sum_div];rw [div_eq_one_iff_eq (pow_ne_zero _ h)];/-> ⊢ ∑ i, y.ofLp i ^ 2 = ‖y‖ ^ 2 -/ simp [EuclideanSpace.norm_sq_eq]
lemma uz {t r} (h:0<t) (l:t≤ r):uu t r=0 := max_eq_right (sub_nonpos.2 ((one_le_div h).2 l))
lemma un {t r} (h:0<t) (l:r≤ t):uu t r=1-r/t := max_eq_left (sub_nonneg.2 ((div_le_one h).2 l))
lemma cs2 {ψ:Cf→ℝ} (s:HasCompactSupport ψ):HasCompactSupport fun x=>ψ x^2 := s.comp_left (g:=fun x:ℝ=>x^2) (by simp)
lemma nul {ψ:Cf→ℝ} (c:ContDiff ℝ (⊤:ℕ∞) ψ) (s:HasCompactSupport ψ) (i A) {t} (h:0<t):HI (fun x:Cf=>(1/‖x i-A‖-vv t ‖x i-A‖)*ψ x^2+uu t ‖x i-A‖^2*(ψ x*∑k,nv (x i-A) k*fderiv ℝ ψ x (ev i k))) 0 := by
 have c0:=c.continuous
 --> c0 : Continuous ψ
 have c1:=c.continuous_fderiv (by simp)
 --> c1 : Continuous (fderiv ℝ ψ)
 have B (k) (p:ℝ×ℝ→ℝ) (cp:Continuous p) {f:Cf→ℝ} (I:Integrable f):Integrable fun x:Cf=>p (uu t ‖x i-A‖,nv (x i-A) k)*f x:=by
  obtain ⟨b,H⟩:=((isCompact_Icc (a:=(0:ℝ)) (b:=1)).prod (isCompact_Icc (a:=(-1:ℝ)) (b:=1))).exists_bound_of_continuousOn cp.continuousOn
  --> b : ℝ;  H : ∀ x ∈ Set.Icc 0 1 ×ˢ Set.Icc (-1) 1, ‖p x‖ ≤ b
  exact I.bdd_mul (Measurable.aestronglyMeasurable (by unfold uu nv;fun_prop)) (ae_of_all _ fun x=>H _ ⟨⟨le_max_right _ _,max_le (sub_le_self _ (by positivity)) zero_le_one⟩,abs_le.1 (nb _ _)⟩)
 have c2:Continuous fun x=>ψ x^2:=by fun_prop
 have H k:=ibp (ev i k) (B k (fun p=>p.1^2*p.2) (by fun_prop) (c2.integrable_of_hasCompactSupport (cs2 s)))
  ((B k (fun p=>p.1^2-(2*p.1-p.1^2)*p.2^2) (by fun_prop) (i1 i A c2 (cs2 s))).add (B k (fun p=>2*p.1^2*p.2) (by fun_prop) (f:=fun x=>ψ x*fderiv ℝ ψ x (ev i k)) (Continuous.integrable_of_hasCompactSupport (by fun_prop) s.mul_right))) (by dsimp only [uu,nv];fun_prop) (by
  --> k : Fin 3  ⊢ (long)
  obtain ⟨l,hl⟩:=exists_ne k
  --> l : Fin 3;  hl : l ≠ k  ⊢ (long)
  filter_upwards [ae1 i l (A l)] with x hx z
  --> x : Cf;  hx : (x i).ofLp l ≠ A.ofLp l;  z : ℝ
  --> ⊢ HasDerivAt (fun t_1 => uu t ‖(x + t_1 • ev i k) i - A‖ ^ 2 * nv ((x + t_1 • ev i k) i - A) k * ψ (x + t_1 • ev i k) ^ 2) (((fun x => (uu t ‖x i - A‖ ^ 2 - (2 * uu t ‖x i - A‖ - uu t ‖x i - A‖ ^ 2) * nv (x i - A) k ^ 2) * (1 / ‖x i - A‖ * ψ x ^ 2)) + fun x => 2 * uu t ‖x i - A‖ ^ 2 * nv (x i - A) k * (ψ x * (fderiv ℝ ψ x) (ev i k))) (x + z • ev i k)) z
  have a:HasDerivAt (fun z:ℝ=>x+z•ev i k) (ev i k) z:=(((hasDerivAt_id' z).smul_const (ev i k)).const_add x).congr_deriv (one_smul _ _)
  have n:‖(x+z•ev i k) i-A‖≠0:=by
   intro e;apply hx;rw [←sub_eq_zero.1 (norm_eq_zero.1 e)];/-> e : ‖(x + z • ev i k) i - A‖ = 0  ⊢ (x i).ofLp l = ((x + z • ev i k) i).ofLp l -/ simp [ev,hl]
  have b:=((hasDerivAt_pi.1 a i).sub_const A).norm_sq.sqrt (pow_ne_zero 2 n)
  --> b : HasDerivAt (fun y => √(‖(x + y • ev i k) i - A‖ ^ 2)) (2 * inner ℝ ((x + z • ev i k) i - A) (ev i k i) / (2 * √(‖(x + z • ev i k) i - A‖ ^ 2))) z
  have e (y:Space):inner ℝ y (ev i k i)=y k:=by simp [ev,EuclideanSpace.inner_single_right]
  simp only [sqrt_sq (norm_nonneg _),e] at b
  --> b : HasDerivAt (fun y => ‖(x + y • ev i k) i - A‖) (2 * ((x + z • ev i k) i - A).ofLp k / (2 * ‖(x + z • ev i k) i - A‖)) z
  have d:HasDerivAt (fun z:ℝ=>((x+z•ev i k) i-A) k) 1 z:=by simpa [ev] using (hasDerivAt_id z).const_add (x i k)
  have u:=(hin _).comp z ((b.div_const t).const_sub 1)
  --> u : HasDerivAt ((fun x => max x 0 ^ 2) ∘ fun x_1 => 1 - ‖(x + x_1 • ev i k) i - A‖ / t) (2 * max (1 - ‖(x + z • ev i k) i - A‖ / t) 0 * -(2 * ((x + z • ev i k) i - A).ofLp k / (2 * ‖(x + z • ev i k) i - A‖) / t)) z
  apply ((u.mul (d.div b n)).mul (((c.differentiable (by simp) _).hasFDerivAt.comp_hasDerivAt z a).fun_pow 2)).congr_deriv
  simp only [Function.comp,Pi.mul_apply,Pi.div_apply]
  generalize x+z•ev i k=y at n ⊢
  --> y : Cf;  n : ‖y i - A‖ ≠ 0
  --> ⊢ (2 * max (1 - ‖y i - A‖ / t) 0 * -(2 * (y i - A).ofLp k / (2 * ‖y i - A‖) / t) * ((y i - A).ofLp k / ‖y i - A‖) + max (1 - ‖y i - A‖ / t) 0 ^ 2 * ((1 * ‖y i - A‖ - (y i - A).ofLp k * (2 * (y i - A).ofLp k / (2 * ‖y i - A‖))) / ‖y i - A‖ ^ 2)) * ψ y ^ 2 + max (1 - ‖y i - A‖ / t) 0 ^ 2 * ((y i - A).ofLp k / ‖y i - A‖) * (↑2 * ψ y ^ (2 - 1) * (fderiv ℝ ψ y) (ev i k)) = … y
  simp only [Pi.add_apply,uu,nv]
  --> ⊢ … = (max (1 - ‖y i - A‖ / t) 0 ^ 2 - (2 * max (1 - ‖y i - A‖ / t) 0 - max (1 - ‖y i - A‖ / t) 0 ^ 2) * ((y i - A).ofLp k / ‖y i - A‖) ^ 2) * (1 / ‖y i - A‖ * ψ y ^ 2) + 2 * max (1 - ‖y i - A‖ / t) 0 ^ 2 * ((y i - A).ofLp k / ‖y i - A‖) * (ψ y * (fderiv ℝ ψ y) (ev i k))
  rcases max_choice (1-‖y i-A‖/t) 0 with e|e <;> rw [e] <;> norm_num only <;> field_simp <;> ring)
 --> H : ∀ (k : Fin 3), HI ((fun x => ((uu t ‖x i - A‖, nv (x i - A) k).1 ^ 2 - (2 * (uu t ‖x i - A‖, nv (x i - A) k).1 - (uu t ‖x i - A‖, nv (x i - A) k).1 ^ 2) * (uu t ‖x i - A‖, nv (x i - A) k).2 ^ 2) * (1 / ‖x i - A‖ * ψ x ^ 2)) + fun x => 2 * (uu t ‖x i - A‖, nv (x i - A) k).1 ^ 2 * (uu t ‖x i - A‖, nv (x i - A) k).2 * (ψ x * (fderiv ℝ ψ x) (ev i k))) 0
 have G {f d:Cf→ℝ} {v} (a:HI f v) (z:v=0) (b:∀ᵐ x,f x=d x):HI d 0:=⟨a.i.congr b,by rw [←integral_congr_ae b,a.e,z]⟩
 apply G ((hu H).d 2) (by simp)
 --> ⊢ ∀ᵐ (x : Cf), (∑ i_1, ((fun x => ((uu t ‖x i - A‖, nv (x i - A) i_1).1 ^ 2 - (2 * (uu t ‖x i - A‖, nv (x i - A) i_1).1 - (uu t ‖x i - A‖, nv (x i - A) i_1).1 ^ 2) * (uu t ‖x i - A‖, nv (x i - A) i_1).2 ^ 2) * (1 / ‖x i - A‖ * ψ x ^ 2)) + fun x => 2 * (uu t ‖x i - A‖, nv (x i - A) i_1).1 ^ 2 * (uu t ‖x i - A‖, nv (x i - A) i_1).2 * (ψ x * (fderiv ℝ ψ x) (ev i i_1))) x) / 2 = …
 filter_upwards [ae1 i 0 (A 0)] with x hx
 --> x : Cf;  hx : (x i).ofLp 0 ≠ A.ofLp 0
 --> ⊢ (∑ i_1, ((fun x => (uu t ‖x i - A‖ ^ 2 - (2 * uu t ‖x i - A‖ - uu t ‖x i - A‖ ^ 2) * nv (x i - A) i_1 ^ 2) * (1 / ‖x i - A‖ * ψ x ^ 2)) + fun x => 2 * uu t ‖x i - A‖ ^ 2 * nv (x i - A) i_1 * (ψ x * (fderiv ℝ ψ x) (ev i i_1))) x) / 2 = …
 have n:‖x i-A‖≠0:=fun e=>hx (by rw [sub_eq_zero.1 (norm_eq_zero.1 e)])
 have q:=nsum n
 --> q : ∑ k, nv (x i - A) k ^ 2 = 1
 simp only [Fin.sum_univ_three,Pi.add_apply] at q ⊢
 --> q : nv (x i - A) 0 ^ 2 + nv (x i - A) 1 ^ 2 + nv (x i - A) 2 ^ 2 = 1  ⊢ (long)
 generalize ‖x i-A‖=r at n ⊢
 --> r : ℝ;  n : r ≠ 0  ⊢ (long)
 have e:1/r-vv t r=(2*uu t r^2-uu t r)/r:=by
  rcases le_total t r with l|l
  --> l : t ≤ r
  · simp [vv,uz h l,l]
  --> l : r ≤ t
  · rw [vv,un h l,max_eq_right l];field_simp;/-> ⊢ t ^ 2 - r * (t + (t - r) + (t - r)) = (t - r) * ((t - r) * 2 - t) -/ ring
 rw [e];linear_combination (-(2*uu t r-uu t r^2)/r*ψ x^2/2)*q
lemma ova {a b r s:ℝ} (h:0<a) (k:0<b) (p:0≤ r) (l:r≤ s):ov a b (s^2)≤ ov a b (r^2) := by simp only [ov,neg_mul];/-> ⊢ rexp (-(a * b / (a + b) * s ^ 2)) * √(π / (a + b)) ^ 3 ≤ rexp (-(a * b / (a + b) * r ^ 2)) * √(π / (a + b)) ^ 3 -/ gcongr
lemma wl (F:Facts) {r} (h:0<r):ww r≤1/r := by
 obtain ⟨-,K,-,-,-,-,⟨a,b⟩,-⟩:=F
 --> K : ∀ k < 8, 0 < ka k ∧ 0 ≤ ga k ∧ ∀ l < 4, 0 < qb k l ∧ ∀ a < 9, 0 ≤ qq k a l
 --> a : ∀ i < 400000, (↑i + 1) / 2000 * ww (↑i / 2000) ≤ 1
 --> b : ∑ k ∈ range 8, ga k * ga k * (2 / ka k * √(π / (ka k + ka k)) ^ 3) ≤ 200
 rw [le_div_iff₀' h]
 --> ⊢ r * ww r ≤ 1
 by_cases l:r<200
 --> l : r < 200
 · have u:=Nat.floor_le (a:=r*2000) (by positivity)
   --> u : ↑⌊r * 2000⌋₊ ≤ r * 2000
   have v:=Nat.lt_floor_add_one (r*2000)
   --> v : r * 2000 < ↑⌊r * 2000⌋₊ + 1
   refine le_trans (mul_le_mul (by linarith) (sum_le_sum fun k m=>?_) (sum_nonneg fun k _=>mul_nonneg (mul_self_nonneg _) (by unfold ov;positivity)) (by positivity)) (a ⌊r*2000⌋₊ ((Nat.floor_lt (by positivity)).2 (by push_cast;/-> ⊢ r * 2000 < 400000 -/ linarith)))
   --> k : ℕ;  m : k ∈ range 8
   --> ⊢ ga k * ga k * ov (ka k) (ka k) (r ^ 2) ≤ ga k * ga k * ov (ka k) (ka k) ((↑⌊r * 2000⌋₊ / 2000) ^ 2)
   have p:=(K k (mem_range.1 m)).1
   --> p : 0 < ka k
   exact mul_le_mul_of_nonneg_left (ova p p (by positivity) (by linarith)) (mul_self_nonneg _)
 --> l : ¬r < 200
 · have:r^2*ww r≤200:=by
    rw [ww,mul_sum];refine le_trans (sum_le_sum fun k m=>?_) b
    --> k : ℕ;  m : k ∈ range 8
    --> ⊢ r ^ 2 * (ga k * ga k * ov (ka k) (ka k) (r ^ 2)) ≤ ga k * ga k * (2 / ka k * √(π / (ka k + ka k)) ^ 3)
    obtain ⟨p,q,-⟩:=K k (mem_range.1 m)
    --> p : 0 < ka k;  q : 0 ≤ ga k
    rw [mul_left_comm,ov,←mul_assoc (r^2)];gcongr
    --> ⊢ r ^ 2 * rexp (-(ka k * ka k / (ka k + ka k)) * r ^ 2) ≤ 2 / ka k
    rw [show ka k*ka k/(ka k+ka k)=ka k/2 by field_simp;ring,neg_mul,exp_neg,←div_eq_mul_inv,div_le_div_iff₀ (exp_pos _) p]
    --> ⊢ r ^ 2 * ka k ≤ 2 * rexp (ka k / 2 * r ^ 2)
    linarith [add_one_le_exp (ka k/2*r^2)]
   apply le_of_mul_le_mul_left _ h;/-> ⊢ r * (r * ww r) ≤ r * 1 -/ linarith
lemma rep (F:Facts) (x:Cf) (h:∀i j,j≠i→x i≠x j):(∑i,∑a∈range 9,UU a ‖x i-R a‖)-16*ww 0-QQ/2≤∑i,∑j∈Iio i,1/‖x i-x j‖ := by
 have p k h:=(F.2.1 k h).1
 --> p : ∀ k < 8, 0 < ka k
 have q k h l m:=((F.2.1 k h).2.2 l m).1
 --> q : ∀ k < 8, ∀ l < 4, 0 < qb k l
 let u k z:=∑i,ga k*g (ka k) (x i) z
 let v k z:=∑a∈range 9,∑l∈range 4,qq k a l*g (qb k l) (R a) z
 have A:HI (fun z=>∑k∈range 8,u k z*u k z) (∑i,∑j,ww ‖x i-x j‖):=
  (hu fun i=>hu fun j=>hr 8 fun k h=>(go (add_pos (p k h) (p k h)) (x i) (x j)).m (ga k*ga k)).c (fun z=>by
   --> z : Space
   --> ⊢ ∑ k ∈ range 8, u k z * u k z = ∑ i, ∑ i_1, ∑ i_2 ∈ range 8, ga i_2 * ga i_2 * (g (ka i_2) (x i) z * g (ka i_2) (x i_1) z)
   simp only [u,sum_mul_sum];rw [sum_comm];congr! 1;rw [sum_comm];congr! 2;ring) rfl
 have B:HI (fun z=>∑k∈range 8,u k z*v k z) (∑i,∑a∈range 9,UU a ‖x i-R a‖):=
  (hu fun i=>hr 9 fun a _=>hr 8 fun k h=>hr 4 fun l m=>(go (add_pos (p k h) (q k h l m)) (x i) (R a)).m (ga k*qq k a l)).c (fun z=>by
   --> z : Space
   --> ⊢ ∑ k ∈ range 8, u k z * v k z = ∑ i, ∑ i_1 ∈ range 9, ∑ i_2 ∈ range 8, ∑ i_3 ∈ range 4, ga i_2 * qq i_2 i_1 i_3 * (g (ka i_2) (x i) z * g (qb i_2 i_3) (R i_1) z)
   simp only [u,v,sum_mul_sum];rw [sum_comm];congr! 1;rw [sum_comm];simp only [mul_sum];congr! 3;ring) rfl
 have C:HI (fun z=>∑k∈range 8,v k z*v k z) QQ:=
  (hr 8 fun k h=>hr 9 fun a _=>hr 4 fun l m=>hr 9 fun b _=>hr 4 fun n o=>(go (add_pos (q k h l m) (q k h n o)) (R a) (R b)).m (qq k a l*qq k b n)).c (fun z=>by
   --> z : Space
   --> ⊢ ∑ k ∈ range 8, v k z * v k z = ∑ i ∈ range 8, ∑ i_1 ∈ range 9, ∑ i_2 ∈ range 4, ∑ i_3 ∈ range 9, ∑ i_4 ∈ range 4, qq i i_1 i_2 * qq i i_3 i_4 * (g (qb i i_2) (R i_1) z * g (qb i i_4) (R i_3) z)
   simp only [v,sum_mul];simp only [mul_sum];congr! 5;ring) (by simp only [QQ,dne])
 have a:=(B.m 2).le (A.add C) (ae_of_all _ fun z=>by rw [mul_sum,←sum_add_distrib];/-> z : Space  ⊢ ∑ i ∈ range 8, 2 * (u i z * v i z) ≤ ∑ x ∈ range 8, (u x z * u x z + v x z * v x z) -/ exact sum_le_sum fun k _=>by linarith [sq_nonneg (u k z-v k z)])
 --> a : 2 * ∑ i, ∑ a ∈ range 9, UU a ‖x i - R a‖ ≤ ∑ i, ∑ j, ww ‖x i - x j‖ + QQ
 rw [tri (fun i j=>ww ‖x i-x j‖) fun i j=>by rw [norm_sub_rev]] at a
 --> a : 2 * ∑ i, ∑ a ∈ range 9, UU a ‖x i - R a‖ ≤ 2 * ∑ i, ∑ j < i, ww ‖x i - x j‖ + ∑ i, ww ‖x i - x i‖ + QQ
 have b:∑i,∑j∈Iio i,ww ‖x i-x j‖≤∑i,∑j∈Iio i,1/‖x i-x j‖:=sum_le_sum fun i _=>sum_le_sum fun j m=>wl F (norm_sub_pos_iff.2 (h i j (mem_Iio.1 m).ne))
 simp only [sub_self,norm_zero,Fin.sum_const,nsmul_eq_mul] at a;push_cast at a;/-> a : 2 * ∑ i, ∑ a ∈ range 9, UU a ‖x i - R a‖ ≤ 2 * ∑ i, ∑ j < i, ww ‖x i - x j‖ + 32 * ww 0 + QQ -/ linarith
def ff (a r):=∑j∈range 16,hc a j*uu (ht a j) r^2
def vs (a r):=∑j∈range 16,hc a j*vv (ht a j) r
def el (a r):=UU a r-vs a r-ff a r^2/2
lemma mx (c:ℝ) {a b x:ℝ} (h:x≤ a) (k:b≤ x):c*x≤ max (c*a) (c*b) := by
 rcases le_total 0 c with l|l
 --> l : 0 ≤ c
 exacts [le_max_of_le_left (by nlinarith),le_max_of_le_right (by nlinarith)]
lemma lw (F:Facts) {a} (h:a<9) {r x s:ℝ} (p:0≤ r) (l:r≤ x) (m:x≤ s):low a r s≤ el a x := by
 have T j (m:j∈range 16):=((F.2.2.1 a h).2.2.2.2 j (mem_range.1 m)).1
 --> T : ∀ j ∈ range 16, 0 < ht a j
 have U {t r s:ℝ} (h:0<t) (l:r≤ s):uu t s^2≤ uu t r^2:=by unfold uu;/-> ⊢ max (1 - s / t) 0 ^ 2 ≤ max (1 - r / t) 0 ^ 2 -/ gcongr
 have V {t r s:ℝ} (h:0<t) (l:r≤ s):vv t s≤ vv t r:=by unfold vv uu;/-> ⊢ (1 + max (1 - s / t) 0) / max s t + max (1 - s / t) 0 / t ≤ (1 + max (1 - r / t) 0) / max r t + max (1 - r / t) 0 / t -/ gcongr
 refine sub_le_sub (sub_le_sub (sum_le_sum fun k u=>sum_le_sum fun j v=>?_) (sum_le_sum fun j u=>mx _ (V (T j u) l) (V (T j u) m))) (div_le_div_of_nonneg_right (sq_le_sq' ?_ (le_max_of_le_left (sum_le_sum fun j u=>mx _ (U (T j u) l) (U (T j u) m)))) zero_le_two)
 --> k : ℕ;  u : k ∈ range 8;  j : ℕ;  v : j ∈ range 4
 --> ⊢ ga k * qq k a j * ov (ka k) (qb k j) (s ^ 2) ≤ ga k * qq k a j * ov (ka k) (qb k j) (x ^ 2)
 · obtain ⟨b,c,d⟩:=F.2.1 k (mem_range.1 u)
   --> b : 0 < ka k;  c : 0 ≤ ga k;  d : ∀ l < 4, 0 < qb k l ∧ ∀ a < 9, 0 ≤ qq k a l
   obtain ⟨d,e⟩:=d j (mem_range.1 v)
   --> d : 0 < qb k j;  e : ∀ a < 9, 0 ≤ qq k a j
   exact mul_le_mul_of_nonneg_left (ova b d (p.trans l) m) (mul_nonneg c (e a h))
 --> ⊢ -max (∑ j ∈ range 16, max (hc a j * uu (ht a j) r ^ 2) (hc a j * uu (ht a j) s ^ 2)) (∑ j ∈ range 16, max (-hc a j * uu (ht a j) r ^ 2) (-hc a j * uu (ht a j) s ^ 2)) ≤ ff a x
 · rw [neg_le,ff,←sum_neg_distrib];/-> ⊢ ∑ x_1 ∈ range 16, -(hc a x_1 * uu (ht a x_1) x ^ 2) ≤ … -/ exact le_max_of_le_right (sum_le_sum fun j u=>by rw [←neg_mul];/-> j : ℕ;  u : j ∈ range 16  ⊢ -hc a j * uu (ht a j) x ^ 2 ≤ max (-hc a j * uu (ht a j) r ^ 2) (-hc a j * uu (ht a j) s ^ 2) -/ exact mx _ (U (T j u) l) (U (T j u) m))
lemma far (F:Facts) {a} (h:a<9) {r:ℝ} (l:(RR a:ℝ)/50≤ r):ff a r=0∧vs a r=Z a/r := by
 obtain ⟨-,-,e,-,T⟩:=F.2.2.1 a h
 --> e : ∑ j ∈ range 16, hc a j = Z a;  T : ∀ j < 16, 0 < ht a j ∧ ht a j ≤ ↑(RR a) / 50
 rw [←e,sum_div];refine ⟨sum_eq_zero ?_,sum_congr rfl ?_⟩
 --> ⊢ ∀ x ∈ range 16, hc a x * uu (ht a x) r ^ 2 = 0
 all_goals intro j m;obtain ⟨p,q⟩:=T j (mem_range.1 m);simp [vv,uz p (q.trans l),q.trans l,div_eq_mul_inv]
lemma bin (F:Facts) (a) {r:ℝ} (p:0≤ r):∃i:ℕ,i<2001∧i≤50*r∧(i<2000→50*r< i+1)∧(a<9→LL a i≤ el a r) := by
 by_cases l:r<40
 --> l : r < 40
 · have u:=Nat.floor_le (a:=50*r) (by positivity)
   --> u : ↑⌊50 * r⌋₊ ≤ 50 * r
   have v:=Nat.lt_floor_add_one (50*r)
   --> v : 50 * r < ↑⌊50 * r⌋₊ + 1
   generalize ⌊50*r⌋₊=i at u v
   --> i : ℕ;  u : ↑i ≤ 50 * r;  v : 50 * r < ↑i + 1
   have b:i<2000:=by rify;/-> ⊢ ↑i < 2000 -/ linarith
   refine ⟨i,by omega,u,fun _=>v,fun h=>?_⟩
   --> h : a < 9  ⊢ LL a i ≤ el a r
   have s:(0:ℝ)<Numerics.sub i:=by unfold Numerics.sub;/-> ⊢ 0 < ↑(if i < 72 then 2000 else if i < 200 then 300 else 10) -/ split_ifs <;> norm_num
   have z:=mul_nonneg (sub_nonneg.2 u) s.le
   --> z : 0 ≤ (50 * r - ↑i) * ↑(sub i)
   refine (F.2.2.2.2.1 a h i b _ ((Nat.floor_lt z).2 (by nlinarith))).trans (lw F h (by positivity) ?_ ?_)
   --> ⊢ (↑i + ↑⌊(50 * r - ↑i) * ↑(sub i)⌋₊ / ↑(sub i)) / 50 ≤ r
   · linarith [(div_le_iff₀ s).2 (Nat.floor_le z)]
   --> ⊢ r ≤ (↑i + (↑⌊(50 * r - ↑i) * ↑(sub i)⌋₊ + 1) / ↑(sub i)) / 50
   · linarith [(lt_div_iff₀ s).2 (Nat.lt_floor_add_one ((50*r-i)*Numerics.sub i))]
 --> l : ¬r < 40
 · refine ⟨2000,by omega,by push_cast;linarith,by simp,fun h=>?_⟩
   --> h : a < 9  ⊢ LL a 2000 ≤ el a r
   obtain ⟨z,b,-,c,-⟩:=F.2.2.1 a h
   --> z : 0 ≤ Z a;  b : RR a ≤ 2000;  c : LL a 2000 ≤ -Z a / 40
   have f:=far F h (r:=r) (by rify at b;/-> b : ↑(RR a) ≤ 2000  ⊢ ↑(RR a) / 50 ≤ r -/ linarith)
   --> f : ff a r = 0 ∧ vs a r = Z a / r
   have:0≤UU a r:=sum_nonneg fun k u=>sum_nonneg fun j v=>mul_nonneg (mul_nonneg (F.2.1 k (mem_range.1 u)).2.1 (((F.2.1 k (mem_range.1 u)).2.2 j (mem_range.1 v)).2 a h)) (by unfold ov;/-> k : ℕ;  u : k ∈ range 8;  j : ℕ;  v : j ∈ range 4  ⊢ 0 ≤ rexp (-(ka k * qb k j / (ka k + qb k j)) * r ^ 2) * √(π / (ka k + qb k j)) ^ 3 -/ positivity)
   have:Z a/r≤Z a/40:=by gcongr;/-> ⊢ 40 ≤ r -/ linarith
   rw [el,f.1,f.2];/-> ⊢ LL a 2000 ≤ UU a r - Z a / r - 0 ^ 2 / 2 -/ linarith
lemma geo (F:Facts) (y:Space) {a b} (h:a<9) (k:b<9) (n:a≠b):(RR a:ℝ)+RR b≤DD a b∧DD a b≤50*(‖y-R a‖+‖y-R b‖)∧50*(‖y-R a‖-‖y-R b‖)<DD a b+1 := by
 obtain ⟨p,q,r⟩:=(F.2.2.2.1 a h b k).resolve_left n
 --> p : RR a + RR b ≤ DD a b;  q : ↑(DD a b) ≤ 50 * √(dn a b);  r : 50 * √(dn a b) < ↑(DD a b) + 1
 rw [dne,sqrt_sq (norm_nonneg _)] at q r
 --> q : ↑(DD a b) ≤ 50 * ‖R a - R b‖;  r : 50 * ‖R a - R b‖ < ↑(DD a b) + 1
 have u:=dist_triangle_left (R a) (R b) y
 --> u : dist (R a) (R b) ≤ dist y (R a) + dist y (R b)
 have v:=dist_triangle_right y (R a) (R b)
 --> v : dist y (R a) ≤ dist y (R b) + dist (R a) (R b)
 simp only [dist_eq_norm] at u v
 --> u : ‖R a - R b‖ ≤ ‖y - R a‖ + ‖y - R b‖;  v : ‖y - R a‖ ≤ ‖y - R b‖ + ‖R a - R b‖
 exact ⟨mod_cast p,by linarith,by linarith⟩
lemma loc (F:Facts) (y:Space):mu≤∑a∈range 9,el a ‖y-R a‖ := by
 choose I A B C D using fun a=>bin F a (norm_nonneg (y-R a))
 --> I : ℕ → ℕ;  A : ∀ (a : ℕ), I a < 2001;  B : ∀ (a : ℕ), ↑(I a) ≤ 50 * ‖y - R a‖
 --> C : ∀ (a : ℕ), I a < 2000 → 50 * ‖y - R a‖ < ↑(I a) + 1;  D : ∀ a < 9, LL a (I a) ≤ el a ‖y - R a‖
 obtain ⟨b,h,m⟩:=exists_min_image (range 9) (fun a=>(I a:ℤ)-RR a) (by simp)
 --> b : ℕ;  h : b ∈ range 9;  m : ∀ x' ∈ range 9, ↑(I b) - ↑(RR b) ≤ ↑(I x') - ↑(RR x')
 rw [Finset.mem_range] at h
 --> h : b < 9
 obtain ⟨p,q,r⟩:=F.2.2.2.2.2.1 b h _ (A b)
 --> p : mu ≤ ∑ a ∈ range 9, MM b (I b) a;  q : MM b (I b) b ≤ LL b (I b)
 --> r : ∀ a < 9, ∀ j < 2001, a = b ∨ j + RR b < I b + RR a ∨ I b + j + 2 ≤ DD a b ∨ I b + DD a b + 2 ≤ j ∨ MM b (I b) a ≤ LL a j
 refine p.trans (sum_le_sum fun a k=>?_)
 --> a : ℕ;  k : a ∈ range 9  ⊢ MM b (I b) a ≤ el a ‖y - R a‖
 have m:=m a k
 --> m : ↑(I b) - ↑(RR b) ≤ ↑(I a) - ↑(RR a)
 rw [Finset.mem_range] at k
 --> k : a < 9
 refine le_trans ?_ (D a k)
 --> ⊢ MM b (I b) a ≤ LL a (I a)
 by_cases n:a=b
 --> n : a = b
 · rwa [n]
 --> n : ¬a = b
 obtain ⟨-,u,v⟩:=geo F y k h n
 --> u : ↑(DD a b) ≤ 50 * (‖y - R a‖ + ‖y - R b‖);  v : 50 * (‖y - R a‖ - ‖y - R b‖) < ↑(DD a b) + 1
 have d:=F.2.2.2.2.2.2.2.1 a k b h
 --> d : DD a b < 2000
 have:=A a
 --> this : I a < 2001
 rcases r a k _ (A a) with e|e|e|e|e
 --> e : a = b
 · omega
 --> e : I a + RR b < I b + RR a
 · omega
 --> e : I b + I a + 2 ≤ DD a b
 · have:=C a (by omega);have:=C b (by omega);rify at e;/-> this✝ : 50 * ‖y - R a‖ < ↑(I a) + 1;  this : 50 * ‖y - R b‖ < ↑(I b) + 1;  e : ↑(I b) + ↑(I a) + 2 ≤ ↑(DD a b) -/ linarith
 --> e : I b + DD a b + 2 ≤ I a
 · have:=C b (by omega);rify at e;/-> this : 50 * ‖y - R b‖ < ↑(I b) + 1;  e : ↑(I b) + ↑(DD a b) + 2 ≤ ↑(I a) -/ linarith [B a]
 --> e : MM b (I b) a ≤ LL a (I a)
 · exact e
lemma sqr (F:Facts) (y:Space) (n:∀a,‖y-R a‖≠0) (p:ℝ) (d:Fin 3→ℝ):∑a∈range 9,(-ff a ‖y-R a‖*(p*∑k,nv (y-R a) k*d k)-ff a ‖y-R a‖^2/2*p^2)≤(∑k,d k^2)/2 := by
 by_cases h:∃b<9,‖y-R b‖<(RR b:ℝ)/50
 --> h : ∃ b < 9, ‖y - R b‖ < ↑(RR b) / 50
 · obtain ⟨b,h,l⟩:=h
   --> b : ℕ;  h : b < 9;  l : ‖y - R b‖ < ↑(RR b) / 50
   rw [sum_eq_single_of_mem b (mem_range.2 h)]
   --> ⊢ -ff b ‖y - R b‖ * (p * ∑ k, nv (y - R b) k * d k) - ff b ‖y - R b‖ ^ 2 / 2 * p ^ 2 ≤ (∑ k, d k ^ 2) / 2
   · have q:=nsum (n b)
     --> q : ∑ k, nv (y - R b) k ^ 2 = 1
     generalize ff b _=f
     --> f : ℝ  ⊢ -f * (p * ∑ k, nv (y - R b) k * d k) - f ^ 2 / 2 * p ^ 2 ≤ (∑ k, d k ^ 2) / 2
     have:0≤∑k,(d k+f*p*nv (y-R b) k)^2:=by positivity
     simp only [Fin.sum_univ_three] at *;/-> q : nv (y - R b) 0 ^ 2 + nv (y - R b) 1 ^ 2 + nv (y - R b) 2 ^ 2 = 1;  this : 0 ≤ (d 0 + f * p * nv (y - R b) 0) ^ 2 + (d 1 + f * p * nv (y - R b) 1) ^ 2 + (d 2 + f * p * nv (y - R b) 2) ^ 2  ⊢ -f * (p * (nv (y - R b) 0 * d 0 + nv (y - R b) 1 * d 1 + nv (y - R b) 2 * d 2)) - f ^ 2 / 2 * p ^ 2 ≤ (d 0 ^ 2 + d 1 ^ 2 + d 2 ^ 2) / 2 -/ linear_combination this/2+f^2*p^2/2*q
   --> ⊢ ∀ b_1 ∈ range 9, b_1 ≠ b → -ff b_1 ‖y - R b_1‖ * (p * ∑ k, nv (y - R b_1) k * d k) - ff b_1 ‖y - R b_1‖ ^ 2 / 2 * p ^ 2 = 0
   · intro a k m
     --> a : ℕ;  k : a ∈ range 9;  m : a ≠ b
     --> ⊢ -ff a ‖y - R a‖ * (p * ∑ k, nv (y - R a) k * d k) - ff a ‖y - R a‖ ^ 2 / 2 * p ^ 2 = 0
     obtain ⟨u,v,-⟩:=geo F y (mem_range.1 k) h m
     --> u : ↑(RR a) + ↑(RR b) ≤ ↑(DD a b);  v : ↑(DD a b) ≤ 50 * (‖y - R a‖ + ‖y - R b‖)
     rw [(far F (mem_range.1 k) (r:=‖y-R a‖) (by linarith)).1];/-> ⊢ -0 * (p * ∑ k, nv (y - R a) k * d k) - 0 ^ 2 / 2 * p ^ 2 = 0 -/ simp
 --> h : ¬∃ b < 9, ‖y - R b‖ < ↑(RR b) / 50
 · push Not at h
   --> h : ∀ b < 9, ↑(RR b) / 50 ≤ ‖y - R b‖
   rw [sum_eq_zero fun a k=>by simp [(far F (mem_range.1 k) (h a (mem_range.1 k))).1]];/-> ⊢ 0 ≤ (∑ k, d k ^ 2) / 2 -/ positivity
lemma lower (F:Facts) {ψ} (H:M.IsState ψ):32*mu-16*ww 0-QQ/2+NR≤M.energy ψ := by
 obtain ⟨c,s,-,n⟩:=H
 --> c : ContDiff ℝ (↑⊤) ψ;  s : HasCompactSupport ψ;  n : ∫ (x : Fin 32 → Space), ψ x ^ 2 = 1
 have c2:Continuous fun x=>ψ x^2:=c.continuous.pow 2
 have c1:=c.continuous_fderiv (by simp)
 --> c1 : Continuous (fderiv ℝ ψ)
 have N:=HI.mk (c2.integrable_of_hasCompactSupport (cs2 s)) n
 --> N : HI (fun x => ψ x ^ 2) 1
 have K:Integrable (Kin ψ):=((hu fun k=>hu fun i=>HI.mk (Continuous.integrable_of_hasCompactSupport (by fun_prop) (cs2 (s.fderiv_apply ℝ (ev i k)))) rfl).d 2).i
 have V:Integrable fun x=>Pot x*ψ x^2:=((((hu fun i=>hs (Iio i) fun j m=>HI.mk (i2 i j (mem_Iio.1 m).ne c2 (cs2 s)) rfl).sub (hr 9 fun a _=>(hu fun i=>HI.mk (i1 i (R a) c2 (cs2 s)) rfl).m (Z a))).add (N.m NR)).c (fun x=>by simp only [Pot,add_mul,sub_mul,sum_mul,mul_assoc]) rfl).i
 have U i a (h:a<9):HI (fun x:Cf=>(Z a*(1/‖x i-R a‖)-vs a ‖x i-R a‖)*ψ x^2+ff a ‖x i-R a‖*(ψ x*∑k,nv (x i-R a) k*fderiv ℝ ψ x (ev i k))) 0:=by
  obtain ⟨-,-,e,-,T⟩:=F.2.2.1 a h
  --> e : ∑ j ∈ range 16, hc a j = Z a;  T : ∀ j < 16, 0 < ht a j ∧ ht a j ≤ ↑(RR a) / 50
  refine (hr 16 fun j m=>(nul c s i (R a) (T j m).1).m (hc a j)).c (fun x=>?_) (by simp)
  --> x : Cf
  --> ⊢ … = ∑ i_1 ∈ range 16, hc a i_1 * ((1 / ‖x i - R a‖ - vv (ht a i_1) ‖x i - R a‖) * ψ x ^ 2 + uu (ht a i_1) ‖x i - R a‖ ^ 2 * (ψ x * ∑ k, nv (x i - R a) k * (fderiv ℝ ψ x) (ev i k)))
  simp only [←e,vs,ff,sum_mul,←sum_sub_distrib,←sum_add_distrib];congr! 1;/-> a✝ : x✝ ∈ range 16  ⊢ (hc a x✝ * (1 / ‖x i - R a‖) - hc a x✝ * vv (ht a x✝) ‖x i - R a‖) * ψ x ^ 2 + hc a x✝ * uu (ht a x✝) ‖x i - R a‖ ^ 2 * … = hc a x✝ * ((1 / ‖x i - R a‖ - vv (ht a x✝) ‖x i - R a‖) * ψ x ^ 2 + uu (ht a x✝) ‖x i - R a‖ ^ 2 * …) -/ ring
 rw [en F]
 --> ⊢ 32 * mu - 16 * ww 0 - QQ / 2 + NR ≤ ∫ (x : Cf), Kin ψ x + Pot x * ψ x ^ 2
 refine le_trans (by simp) (((N.m (32*mu-16*ww 0-QQ/2+NR)).sub (hu fun i=>hr 9 (U i))).le (HI.mk (K.add V) rfl) ?_)
 --> ⊢ ∀ᵐ (x : Fin 32 → Space), (32 * mu - 16 * ww 0 - QQ / 2 + NR) * ψ x ^ 2 - ∑ i, ∑ i_1 ∈ range 9, ((Z i_1 * (1 / ‖x i - R i_1‖) - vs i_1 ‖x i - R i_1‖) * ψ x ^ 2 + ff i_1 ‖x i - R i_1‖ * (ψ x * ∑ k, nv (x i - R i_1) k * (fderiv ℝ ψ x) (ev i k))) ≤ (Kin ψ + fun x => Pot x * ψ x ^ 2) x
 filter_upwards [ae_all_iff.2 fun i=>ae_all_iff.2 (ae2 i),ae_all_iff.2 fun i=>ae_all_iff.2 fun a=>ae1 i 0 (R a 0)] with x p q
 --> x : Fin 32 → Space;  p : ∀ (i i_1 : Fin 32), i_1 ≠ i → x i ≠ x i_1
 --> q : ∀ (i : Fin 32) (i_1 : ℕ), (x i).ofLp 0 ≠ (R i_1).ofLp 0
 have A:=mul_le_mul_of_nonneg_right (rep F x p) (sq_nonneg (ψ x))
 --> A : (∑ i, ∑ a ∈ range 9, UU a ‖x i - R a‖ - 16 * ww 0 - QQ / 2) * ψ x ^ 2 ≤ (∑ i, ∑ j < i, 1 / ‖x i - x j‖) * ψ x ^ 2
 have B:=mul_le_mul_of_nonneg_right (sum_le_sum (s:=univ) fun i _=>loc F (x i)) (sq_nonneg (ψ x))
 --> B : (∑ i, mu) * ψ x ^ 2 ≤ (∑ i, ∑ a ∈ range 9, el a ‖x i - R a‖) * ψ x ^ 2
 have C:=sum_le_sum (s:=univ) fun i _=>sqr F (x i) (fun a e=>q i a (by rw [sub_eq_zero.1 (norm_eq_zero.1 e)])) (ψ x) fun k=>fderiv ℝ ψ x (ev i k)
 --> C : ∑ i, ∑ a ∈ range 9, (-ff a ‖x i - R a‖ * (ψ x * ∑ k, nv (x i - R a) k * (fderiv ℝ ψ x) (ev i k)) - ff a ‖x i - R a‖ ^ 2 / 2 * ψ x ^ 2) ≤ ∑ i, (∑ k, (fderiv ℝ ψ x) (ev i k) ^ 2) / 2
 have e:∑a∈range 9,Z a*∑i,1/‖x i-R a‖=∑i,∑a∈range 9,Z a*(1/‖x i-R a‖):=by simp only [mul_sum];/-> ⊢ ∑ x_1 ∈ range 9, ∑ i, Z x_1 * (1 / ‖x i - R x_1‖) = ∑ i, ∑ a ∈ range 9, Z a * (1 / ‖x i - R a‖) -/ exact sum_comm
 rw [Pi.add_apply,Kin,sum_comm (s:=(univ:Finset (Fin 3))),Pot,e]
 --> ⊢ … ≤ (∑ y, ∑ x_1, (fderiv ℝ ψ x) (ev y x_1) ^ 2) / 2 + (∑ i, ∑ j < i, 1 / ‖x i - x j‖ - ∑ i, ∑ a ∈ range 9, Z a * (1 / ‖x i - R a‖) + NR) * ψ x ^ 2
 simp only [el,neg_mul,sum_neg_distrib,sum_add_distrib,sum_sub_distrib,←sum_mul,←sum_div,Fin.sum_const,nsmul_eq_mul,Nat.cast_ofNat] at B C ⊢
 --> B : 32 * mu * ψ x ^ 2 ≤ (∑ x_1, ∑ x_2 ∈ range 9, UU x_2 ‖x x_1 - R x_2‖ - ∑ x_1, ∑ x_2 ∈ range 9, vs x_2 ‖x x_1 - R x_2‖ - (∑ i, ∑ i_1 ∈ range 9, ff i_1 ‖x i - R i_1‖ ^ 2) / 2) * ψ x ^ 2
 --> C : -∑ x_1, ∑ x_2 ∈ range 9, ff x_2 ‖x x_1 - R x_2‖ * (ψ x * ∑ k, nv (x x_1 - R x_2) k * (fderiv ℝ ψ x) (ev x_1 k)) - (∑ i, ∑ i_1 ∈ range 9, ff i_1 ‖x i - R i_1‖ ^ 2) / 2 * ψ x ^ 2 ≤ (∑ i, ∑ k, (fderiv ℝ ψ x) (ev i k) ^ 2) / 2
 --> ⊢ … - ((∑ x_1, ∑ x_2 ∈ range 9, Z x_2 * (1 / ‖x x_1 - R x_2‖) - ∑ x_1, ∑ x_2 ∈ range 9, vs x_2 ‖x x_1 - R x_2‖) * ψ x ^ 2 + ∑ x_1, ∑ x_2 ∈ range 9, ff x_2 ‖x x_1 - R x_2‖ * (ψ x * ∑ k, nv (x x_1 - R x_2) k * (fderiv ℝ ψ x) (ev x_1 k))) ≤ …
 linarith
abbrev Pm:=Equiv.Perm (Fin 32)
def Good (σ:Pm):=∀k,(σ k).val<16↔k.val<16
open Classical in
def sg (σ:Pm):ℝ:=if Good σ then ((Equiv.Perm.sign σ:ℤ):ℝ) else 0
def ss (a b:Fin 32):ℝ:=if (a.val<16↔b.val<16) then 1 else 0
def dl (a b:Fin 32):ℝ:=if a.val%16=b.val%16 then 1 else 0
@[irreducible] instance (priority:=high) fp:Fintype Pm:=Fintype.ofFinite _
def W:=∑σ,sg σ^2
lemma Wp:0<W := sum_pos' (fun _ _=>sq_nonneg _) ⟨1,mem_univ _,by simp [sg,Good]⟩
lemma sw (σ:Pm) {i j:Fin 32} (n:i≠j) (h:i.val<16↔j.val<16):sg (σ*Equiv.swap i j)= -sg σ := by
 have a k:(Equiv.swap i j k).val<16↔k.val<16:=by grind
 have:Good (σ*Equiv.swap i j)↔Good σ:=⟨fun H k=>by simpa [a] using H (Equiv.swap i j k),fun H k=>(H _).trans (a k)⟩
 by_cases h:Good σ <;> simp [sg,this,h,n]
lemma sG {σ} (h:sg σ≠0):Good σ := by by_contra n;/-> n : ¬Good σ  ⊢ False -/ simp [sg,n] at h
lemma agr {σ τ:Pm} {v:ℝ} {s} (h:sg σ*sg τ*(v*∏k∈s,dl (σ k) (τ k))≠0):∀k∈s,σ k=τ k := by
 simp only [mul_ne_zero_iff,prod_ne_zero_iff] at h
 --> h : (sg σ ≠ 0 ∧ sg τ ≠ 0) ∧ v ≠ 0 ∧ ∀ a ∈ s, dl (σ a) (τ a) ≠ 0
 intro k m
 --> k : Fin 32;  m : k ∈ s
 have a:=sG h.1.1 k;have b:=sG h.1.2 k;have c:=h.2.2 k m
 --> a : ↑(σ k) < 16 ↔ ↑k < 16;  b : ↑(τ k) < 16 ↔ ↑k < 16;  c : dl (σ k) (τ k) ≠ 0
 simp [dl] at c;/-> c : ↑(σ k) % 16 = ↑(τ k) % 16 -/ omega
lemma pq {σ τ:Pm} {i j} (h:∀k,k≠j→k≠i→σ k=τ k):τ=σ∨τ=σ*Equiv.swap i j := by
 obtain ⟨a,p⟩:=σ.surjective (τ i)
 --> a : Fin 32;  p : σ a = τ i
 obtain ⟨b,q⟩:=σ.surjective (τ j)
 --> b : Fin 32;  q : σ b = τ j
 have I:=τ.injective
 --> I : Function.Injective ⇑τ
 have A:a=i∨a=j:=by have:=h a;have:=@I a i;/-> this✝ : a ≠ j → a ≠ i → σ a = τ a;  this : τ a = τ i → a = i -/ grind
 have B:b=i∨b=j:=by have:=h b;have:=@I b j;/-> this✝ : b ≠ j → b ≠ i → σ b = τ b;  this : τ b = τ j → b = j -/ grind
 have:=@I i j
 --> this : τ i = τ j → i = j
 rcases A with A|A
 --> A : a = i
 · left;refine Equiv.ext fun k=>?_;have:=h k;/-> k : Fin 32;  this : k ≠ j → k ≠ i → σ k = τ k  ⊢ τ k = σ k -/ grind
 --> A : a = j
 · right;refine Equiv.ext fun k=>?_;have:=h k;rw [Equiv.Perm.mul_apply];/-> k : Fin 32;  this : k ≠ j → k ≠ i → σ k = τ k  ⊢ τ k = σ ((Equiv.swap i j) k) -/ grind
lemma dls (a):dl a a=1 := if_pos rfl
def cen (p:ℕ):Space:=WithLp.toLp 2 fun k=>ce p k
def bs (p):=g (al p) (cen p)
def lc (b:ℕ→Space→ℝ) (a:Fin 32) (x:Space):=∑p∈range 82,CC (a.val%16) p*b p x
def bf (T:ℕ→ℕ→ℝ) (u v:ℕ→ℝ):=∑p∈range 82,∑q∈range 82,u p*v q*T p q
lemma Se (p q):S p q=ov (al p) (al q) (‖cen p-cen q‖^2) := by rw [ns,S,sum_range];/-> ⊢ ov (al p) (al q) (∑ i, (ce p ↑i - ce q ↑i) ^ 2) = ov (al p) (al q) (∑ k, ((cen p).ofLp k - (cen q).ofLp k) ^ 2) -/ rfl
lemma orth (F:Facts) {i j} (h:i<16) (l:j<16):bf S (CC i) (CC j)=if i=j then 1 else 0 := by
 have sy u v:bf S u v=bf S v u:=by
  unfold bf;rw [sum_comm];congr! 2 with p _ q _;/-> p : ℕ;  a✝¹ : p ∈ range 82;  q : ℕ;  a✝ : q ∈ range 82  ⊢ u q * v p * S q p = v p * u q * S p q -/ rw [Se,Se,norm_sub_rev,ov,ov,add_comm (al q),mul_comm (al q),mul_comm (u q)]
 have a k i (h:i<k+1):GS (k+1) i=GS k i:=by ext r;rw [GS];/-> r : ℕ  ⊢ (if k + 1 = 0 then C0 i r else if i < k + 1 then GS (k + 1 - 1) i r else GS (k + 1 - 1) i r - ((∑ p ∈ range 82, ∑ q ∈ range 82, GS (k + 1 - 1) i p * GS (k + 1 - 1) (k + 1 - 1) q * S p q) / ∑ p ∈ range 82, ∑ q ∈ range 82, GS (k + 1 - 1) (k + 1 - 1) p * GS (k + 1 - 1) (k + 1 - 1) q * S p q) * GS (k + 1 - 1) (k + 1 - 1) r) = GS k i r -/ simp only [Nat.succ_ne_zero,if_false,if_pos h,Nat.add_sub_cancel]
 have b k i (h:¬i<k+1) v:bf S (GS (k+1) i) v=bf S (GS k i) v-bf S (GS k i) (GS k k)/NN k k*bf S (GS k k) v:=by
  have e r:GS (k+1) i r=GS k i r-bf S (GS k i) (GS k k)/NN k k*GS k k r:=by rw [GS];/-> ⊢ (if k + 1 = 0 then C0 i r else if i < k + 1 then GS (k + 1 - 1) i r else GS (k + 1 - 1) i r - ((∑ p ∈ range 82, ∑ q ∈ range 82, GS (k + 1 - 1) i p * GS (k + 1 - 1) (k + 1 - 1) q * S p q) / ∑ p ∈ range 82, ∑ q ∈ range 82, GS (k + 1 - 1) (k + 1 - 1) p * GS (k + 1 - 1) (k + 1 - 1) q * S p q) * GS (k + 1 - 1) (k + 1 - 1) r) = … -/ simp only [Nat.succ_ne_zero,if_false,if_neg h,Nat.add_sub_cancel,bf,NN]
  generalize _/NN k k=c at e ⊢
  --> c : ℝ;  e : ∀ (r : ℕ), GS (k + 1) i r = GS k i r - c * GS k k r
  --> ⊢ bf S (GS (k + 1) i) v = bf S (GS k i) v - c * bf S (GS k k) v
  simp only [bf,e,sub_mul,sum_sub_distrib,mul_sum,mul_assoc]
 have N k i:bf S (GS k i) (GS k i)=NN k i:=rfl
 have o k:k≤16→∀i j,j< i→j<k→bf S (GS k i) (GS k j)=0:=by
  induction k with
  --> ⊢ 0 ≤ 16 → ∀ (i j : ℕ), j < i → j < 0 → bf S (GS 0 i) (GS 0 j) = 0
  | zero=>simp
  | succ k I=>
   --> I : k ≤ 16 → ∀ (i j : ℕ), j < i → j < k → bf S (GS k i) (GS k j) = 0
   --> ⊢ k + 1 ≤ 16 → ∀ (i j : ℕ), j < i → j < k + 1 → bf S (GS (k + 1) i) (GS (k + 1) j) = 0
   intro h i j p q
   --> h✝ : i✝ < 16;  l : j✝ < 16;  h : k + 1 ≤ 16;  p : j < i;  q : j < k + 1
   have I:=I (by omega)
   --> I : ∀ (i j : ℕ), j < i → j < k → bf S (GS k i) (GS k j) = 0
   rw [a k j q]
   --> ⊢ bf S (GS (k + 1) i) (GS k j) = 0
   by_cases r:i<k+1
   --> r : i < k + 1
   · rw [a k i r,I i j p (by omega)]
   --> r : ¬i < k + 1
   rw [b k i r]
   --> ⊢ bf S (GS k i) (GS k j) - bf S (GS k i) (GS k k) / NN k k * bf S (GS k k) (GS k j) = 0
   by_cases e:j=k
   --> e : j = k
   · rw [e,N,div_mul_cancel₀ _ (F.1.2 k (by omega) k h).ne',sub_self]
   --> e : ¬j = k
   · rw [I i j p (by omega),I k j (by omega) (by omega)];/-> ⊢ 0 - bf S (GS k i) (GS k k) / NN k k * 0 = 0 -/ simp
 have e:bf S (CC i) (CC j)=bf S (GS 16 i) (GS 16 j)/(√(NN 16 i)*√(NN 16 j)):=by simp only [bf,CC,sum_div];/-> ⊢ ∑ p ∈ range 82, ∑ q ∈ range 82, GS 16 i p / √(NN 16 i) * (GS 16 j q / √(NN 16 j)) * S p q = ∑ x ∈ range 82, ∑ i_1 ∈ range 82, GS 16 i x * GS 16 j i_1 * S x i_1 / (√(NN 16 i) * √(NN 16 j)) -/ refine sum_congr rfl fun _ _=>sum_congr rfl fun _ _=>by ring
 rw [e];rcases lt_trichotomy i j with r|rfl|r
 --> r : i < j  ⊢ bf S (GS 16 i) (GS 16 j) / (√(NN 16 i) * √(NN 16 j)) = if i = j then 1 else 0
 · rw [sy,o 16 le_rfl j i r h];/-> ⊢ 0 / (√(NN 16 i) * √(NN 16 j)) = if i = j then 1 else 0 -/ simp [r.ne]
 --> l : i < 16;  e : bf S (CC i) (CC i) = bf S (GS 16 i) (GS 16 i) / (√(NN 16 i) * √(NN 16 i))
 --> ⊢ bf S (GS 16 i) (GS 16 i) / (√(NN 16 i) * √(NN 16 i)) = if i = i then 1 else 0
 · have p:=F.1.2 16 (by omega) i h;rw [N,mul_self_sqrt p.le];/-> p : 0 < NN 16 i  ⊢ NN 16 i / NN 16 i = if i = i then 1 else 0 -/ simp [p.ne']
 --> r : j < i  ⊢ bf S (GS 16 i) (GS 16 j) / (√(NN 16 i) * √(NN 16 j)) = if i = j then 1 else 0
 · rw [o 16 le_rfl i j r l];simp [r.ne']
lemma bil {b:ℕ→Space→ℝ} {K:Space→ℝ} {T:ℕ→ℕ→ℝ} (H:∀p<82,∀q<82,HI (fun x=>K x*(b p x*b q x)) (T p q)) (a c):HI (fun x=>K x*(lc b a x*lc b c x)) (bf T (CC (a.val%16)) (CC (c.val%16))) :=
 (hr 82 fun p h=>hr 82 fun q l=>(H p h q l).m (CC (a.val%16) p*CC (c.val%16) q)).c (fun x=>by simp only [lc,sum_mul_sum];simp only [mul_sum];exact sum_congr rfl fun _ _=>sum_congr rfl fun _ _=>by ring) rfl
macro "sr":tactic=>`(tactic|((repeat (with_reducible_and_instances refine Finset.sum_congr rfl fun _ _=>?_));ring))
lemma ap (F:Facts) {p q} (h:p<82) (l:q<82):0<al p+al q := add_pos (F.1.1 p h) (F.1.1 q l)
lemma bS (F:Facts) (p) (h:p<82) (q) (l:q<82):HI (fun x=>1*(bs p x*bs q x)) (S p q) := (go (ap F h l) _ _).c (fun _=>one_mul _) (Se p q)
lemma oS (F:Facts) (a b):HI (fun x=>lc bs a x*lc bs b x) (dl a b) := (bil (bS F) a b).c (fun _=>(one_mul _).symm) (orth F (by omega) (by omega)).symm
def Ps (x:Cf):=∑σ,sg σ*∏k,lc bs (σ k) (x k)
def Dt (b i) (x:Cf):=∑σ,sg σ*(lc b (σ i) (x i)*∏k∈univ.erase i,lc bs (σ k) (x k))
lemma DP (i x):Dt bs i x=Ps x := sum_congr rfl fun σ _=>by rw [←mul_prod_erase _ _ (mem_univ i)]
lemma s32 (f:Fin 32→ℝ):∑a,f a=∑a:Fin 16,(f ⟨a,by omega⟩+f ⟨16+a,by omega⟩) := by rw [sum_add_distrib];exact Fin.sum_univ_add (a:=16) (b:=16) f
section
variable (F:Facts) {b:ℕ→Space→ℝ} {K:Space→ℝ} {T:ℕ→ℕ→ℝ} (H:∀p<82,∀q<82,HI (fun x=>K x*(b p x*b q x)) (T p q))
include F H
lemma sl0 (i):HI (fun x:Cf=>K (x i)*Dt b i x^2) (∑σ,sg σ^2*bf T (CC ((σ i).val%16)) (CC ((σ i).val%16))) := by
 refine (hu fun σ:Pm=>hu fun τ:Pm=>(one (fun k=>oS F (σ k) (τ k)) (bil H (σ i) (τ i)) i).m (sg σ*sg τ)).c (fun x=>?_) (sum_congr rfl fun σ _=>?_)
 --> x : Cf
 --> ⊢ K (x i) * Dt b i x ^ 2 = ∑ i_1, ∑ i_2, sg i_1 * sg i_2 * (K (x i) * (lc b (i_1 i) (x i) * lc b (i_2 i) (x i)) * ∏ k ∈ univ.erase i, lc bs (i_1 k) (x k) * lc bs (i_2 k) (x k))
 · rw [sq,Dt,sum_mul_sum];simp only [mul_sum,prod_mul_distrib];/-> ⊢ ∑ x_1, ∑ i_1, K (x i) * (sg x_1 * (lc b (x_1 i) (x i) * ∏ k ∈ univ.erase i, lc bs (x_1 k) (x k)) * (sg i_1 * (lc b (i_1 i) (x i) * ∏ k ∈ univ.erase i, lc bs (i_1 k) (x k)))) = ∑ x_1, ∑ x_2, sg x_1 * sg x_2 * (K (x i) * (lc b (x_1 i) (x i) * lc b (x_2 i) (x i)) * ((∏ x_3 ∈ univ.erase i, lc bs (x_1 x_3) (x x_3)) * ∏ x_3 ∈ univ.erase i, lc bs (x_2 x_3) (x x_3))) -/ sr
 --> σ : Pm;  x✝ : σ ∈ univ
 --> ⊢ … = ∑ i_1, sg σ * sg i_1 * (bf T (CC (↑(σ i) % 16)) (CC (↑(i_1 i) % 16)) * ∏ k ∈ univ.erase i, dl (σ k) (i_1 k))
 · rw [Fintype.sum_eq_single σ]
   --> ⊢ … = sg σ * sg σ * (bf T (CC (↑(σ i) % 16)) (CC (↑(σ i) % 16)) * ∏ k ∈ univ.erase i, dl (σ k) (σ k))
   · simp [dls,sq]
   --> ⊢ ∀ (x : Pm), x ≠ σ → sg σ * sg x * (bf T (CC (↑(σ i) % 16)) (CC (↑(x i) % 16)) * ∏ k ∈ univ.erase i, dl (σ k) (x k)) = 0
   intro τ n;by_contra h
   --> τ : Pm;  n : τ ≠ σ
   --> h : ¬sg σ * sg τ * (bf T (CC (↑(σ i) % 16)) (CC (↑(τ i) % 16)) * ∏ k ∈ univ.erase i, dl (σ k) (τ k)) = 0
   --> ⊢ False
   have:=pq (i:=i) (j:=i) fun k a _=>agr h k (by simp [a])
   --> this : τ = σ ∨ τ = σ * Equiv.swap i i
   simp [n,←Equiv.Perm.one_def] at this
lemma sl1:HI (fun x:Cf=>∑i,K (x i)*Dt b i x^2) (W*(2*∑p∈range 82,∑q∈range 82,DM p q*T p q)) := by
 refine (hu (sl0 F H)).c (fun _=>rfl) ?_
 --> ⊢ W * … = ∑ i, ∑ σ, sg σ ^ 2 * bf T (CC (↑(σ i) % 16)) (CC (↑(σ i) % 16))
 symm;rw [sum_comm,W,sum_mul];refine sum_congr rfl fun σ _=>?_
 --> σ : Pm;  x✝ : σ ∈ univ  ⊢ ∑ x, sg σ ^ 2 * bf T (CC (↑(σ x) % 16)) (CC (↑(σ x) % 16)) = sg σ ^ 2 * …
 rw [←mul_sum,Equiv.sum_comp σ fun a=>bf T (CC (a.val%16)) (CC (a.val%16)),s32]
 --> ⊢ sg σ ^ 2 * ∑ a, (bf T (CC (↑⟨↑a, ⋯⟩ % 16)) (CC (↑⟨↑a, ⋯⟩ % 16)) + bf T (CC (↑⟨16 + ↑a, ⋯⟩ % 16)) (CC (↑⟨16 + ↑a, ⋯⟩ % 16))) = …
 simp only [Nat.add_mod_left,Nat.mod_eq_of_lt (Fin.is_lt _),←two_mul,←mul_sum,bf,DM,sum_range (n:=16),sum_mul,sum_comm (s:=(univ:Finset (Fin 16))) (t:=range 82)]
end
def db (k:Fin 3) (p) (x:Space):= -2*al p*(x k-ce p k)*bs p x
lemma Pe (p q) (k:Fin 3):mid (al p) (al q) (cen p) (cen q) k=P p q k := rfl
lemma bT (F:Facts) (k p) (h:p<82) (q) (l:q<82):HI (fun x=>1*(db k p x*db k q x)) (TT k p q) :=
 ((gm (ap F h l) (mid (al p) (al q) (cen p) (cen q)) k (ce p k) (ce q k)).m (4*al p*al q*exp (-(al p*al q/(al p+al q))*‖cen p-cen q‖^2))).c (fun x=>by unfold db bs;linear_combination 4*al p*al q*(x k-ce p k)*(x k-ce q k)*gg (ap F h l) (cen p) (cen q) x) (by rw [TT,Se,ov,Pe];/-> ⊢ 4 * al p * al q * (rexp (-(al p * al q / (al p + al q)) * ‖cen p - cen q‖ ^ 2) * √(π / (al p + al q)) ^ 3) * (1 / (2 * (al p + al q)) + (P p q ↑k - ce p ↑k) * (P p q ↑k - ce q ↑k)) = 4 * al p * al q * rexp (-(al p * al q / (al p + al q)) * ‖cen p - cen q‖ ^ 2) * ((1 / (2 * (al p + al q)) + (P p q ↑k - ce p ↑k) * (P p q ↑k - ce q ↑k)) * √(π / (al p + al q)) ^ 3) -/ ring)
lemma bV (F:Facts) (a p) (h:p<82) (q) (l:q<82):HI (fun x=>1/‖x-R a‖*(bs p x*bs q x)) (VV a p q) :=
 ((gv (ap F h l) (mid (al p) (al q) (cen p) (cen q)) (R a)).m (exp (-(al p*al q/(al p+al q))*‖cen p-cen q‖^2))).c (fun x=>by rw [bs,bs,gg (ap F h l)];ring) (by rw [VV,Se,ov,ns (mid ..),sum_range];simp only [Pe,R];/-> ⊢ rexp (-(al p * al q / (al p + al q)) * ‖cen p - cen q‖ ^ 2) * √(π / (al p + al q)) ^ 3 * bo (al p + al q) (∑ i, (P p q ↑i - X a ↑i) ^ 2) = rexp (-(al p * al q / (al p + al q)) * ‖cen p - cen q‖ ^ 2) * (1 * √(π / (al p + al q)) ^ 3 * bo (al p + al q) (∑ k, (P p q ↑k - X a ↑k) ^ 2)) -/ ring)
lemma bE {p q r s} (h:0<al p+al q) (l:0<al r+al s):HI (fun x:Space×Space=>1/‖x.1-x.2‖*((bs p x.1*bs q x.1)*(bs r x.2*bs s x.2))) (ER p q r s) :=
 ((ge h l (mid (al p) (al q) (cen p) (cen q)) (mid (al r) (al s) (cen r) (cen s))).m (exp (-(al p*al q/(al p+al q))*‖cen p-cen q‖^2)*exp (-(al r*al s/(al r+al s))*‖cen r-cen s‖^2))).c (fun x=>by unfold bs;rw [gg h,gg l];ring) (by rw [ER,ns (mid ..),sum_range];simp only [Pe,Se,ov];ring)
def JJ (a b c d:Fin 32):=∑p∈range 82,∑q∈range 82,∑r∈range 82,∑s∈range 82,CC (a.val%16) p*CC (b.val%16) q*CC (c.val%16) r*CC (d.val%16) s*ER p q r s
lemma oE (F:Facts) (a b c d):HI (fun x:Space×Space=>1/‖x.1-x.2‖*(lc bs a x.1*(lc bs b x.1*(lc bs c x.2*lc bs d x.2)))) (JJ a b c d) := by
 refine (hr 82 fun p h=>hr 82 fun q i=>hr 82 fun r j=>hr 82 fun s k=>(bE (ap F h i) (ap F j k)).m (CC (a.val%16) p*CC (b.val%16) q*CC (c.val%16) r*CC (d.val%16) s)).c (fun x=>?_) rfl
 --> x : Space × Space
 --> ⊢ … = ∑ i ∈ range 82, ∑ i_1 ∈ range 82, ∑ i_2 ∈ range 82, ∑ i_3 ∈ range 82, CC (↑a % 16) i * CC (↑b % 16) i_1 * CC (↑c % 16) i_2 * CC (↑d % 16) i_3 * (1 / ‖x.1 - x.2‖ * (bs i x.1 * bs i_1 x.1 * (bs i_2 x.2 * bs i_3 x.2)))
 simp only [lc,sum_mul];simp only [mul_sum];/-> ⊢ ∑ x_1 ∈ range 82, ∑ x_2 ∈ range 82, ∑ x_3 ∈ range 82, ∑ i ∈ range 82, 1 / ‖x.1 - x.2‖ * (CC (↑a % 16) x_1 * bs x_1 x.1 * (CC (↑b % 16) x_2 * bs x_2 x.1 * (CC (↑c % 16) x_3 * bs x_3 x.2 * (CC (↑d % 16) i * bs i x.2)))) = … -/ sr
def JK (a b):=JJ a a b b-ss a b*JJ a b b a
lemma sl2 (F:Facts) (i j):HI (fun x:Cf=>1/‖x i-x j‖*Ps x^2) (∑σ,sg σ^2*JK (σ i) (σ j)) := by
 by_cases n:j=i
 --> n : j = i
 · constructor <;> simp [n,JK,ss]
 --> n : ¬j = i
 refine (hu fun σ:Pm=>hu fun τ:Pm=>(two (fun k=>oS F (σ k) (τ k)) (oE F (σ i) (τ i) (σ j) (τ j)) i j n).m (sg σ*sg τ)).c (fun x=>?_) (sum_congr rfl fun σ _=>?_)
 --> x : Cf
 --> ⊢ 1 / ‖x i - x j‖ * Ps x ^ 2 = ∑ i_1, ∑ i_2, sg i_1 * sg i_2 * (1 / ‖(x i, x j).1 - (x i, x j).2‖ * (lc bs (i_1 i) (x i, x j).1 * (lc bs (i_2 i) (x i, x j).1 * (lc bs (i_1 j) (x i, x j).2 * lc bs (i_2 j) (x i, x j).2))) * ∏ k ∈ (univ.erase i).erase j, lc bs (i_1 k) (x k) * lc bs (i_2 k) (x k))
 · rw [←DP i,sq,Dt,sum_mul_sum];simp only [mul_sum,prod_mul_distrib,←mul_prod_erase _ _ (mem_erase.2 ⟨n,mem_univ j⟩)];sr
 --> σ : Pm;  x✝ : σ ∈ univ
 --> ⊢ sg σ ^ 2 * JK (σ i) (σ j) = ∑ i_1, sg σ * sg i_1 * (JJ (σ i) (i_1 i) (σ j) (i_1 j) * ∏ k ∈ (univ.erase i).erase j, dl (σ k) (i_1 k))
 rw [Fintype.sum_eq_add σ (σ*Equiv.swap i j) (by simp [Ne.symm n])]
 --> ⊢ sg σ ^ 2 * JK (σ i) (σ j) = sg σ * sg σ * (JJ (σ i) (σ i) (σ j) (σ j) * ∏ k ∈ (univ.erase i).erase j, dl (σ k) (σ k)) + sg σ * sg (σ * Equiv.swap i j) * (JJ (σ i) ((σ * Equiv.swap i j) i) (σ j) ((σ * Equiv.swap i j) j) * ∏ k ∈ (univ.erase i).erase j, dl (σ k) ((σ * Equiv.swap i j) k))
 · rw [prod_eq_one (f:=fun k=>dl (σ k) ((σ*Equiv.swap i j) k)) fun k m=>by simp at m;/-> k : Fin 32;  m : ¬k = j ∧ ¬k = i  ⊢ dl (σ k) ((σ * Equiv.swap i j) k) = 1 -/ simp [Equiv.swap_apply_def,m,dls]]
   --> ⊢ sg σ ^ 2 * JK (σ i) (σ j) = … + sg σ * sg (σ * Equiv.swap i j) * (… * 1)
   simp only [dls,prod_const_one,Equiv.Perm.mul_apply,Equiv.swap_apply_left,Equiv.swap_apply_right]
   --> ⊢ sg σ ^ 2 * JK (σ i) (σ j) = sg σ * sg σ * (JJ (σ i) (σ i) (σ j) (σ j) * 1) + sg σ * sg (σ * Equiv.swap i j) * (JJ (σ i) (σ j) (σ j) (σ i) * 1)
   by_cases z:sg σ=0
   --> z : sg σ = 0
   · simp [z]
   --> z : ¬sg σ = 0
   simp only [JK,ss,sG z i,sG z j];split_ifs with h
   --> h : ↑i < 16 ↔ ↑j < 16  ⊢ sg σ ^ 2 * (JJ (σ i) (σ i) (σ j) (σ j) - 1 * JJ (σ i) (σ j) (σ j) (σ i)) = …
   · rw [sw σ (Ne.symm n) h];/-> ⊢ … = … + sg σ * -sg σ * (JJ (σ i) (σ j) (σ j) (σ i) * 1) -/ ring
   --> h : ¬(↑i < 16 ↔ ↑j < 16)
   --> ⊢ sg σ ^ 2 * (JJ (σ i) (σ i) (σ j) (σ j) - 0 * JJ (σ i) (σ j) (σ j) (σ i)) = …
   · have:sg (σ*Equiv.swap i j)=0:=by by_contra y;have a:=sG y j;simp [sG z i] at a;/-> y : ¬sg (σ * Equiv.swap i j) = 0;  a : ↑i < 16 ↔ ↑j < 16  ⊢ False -/ exact h a
     rw [this];/-> ⊢ … = … + sg σ * 0 * (JJ (σ i) (σ j) (σ j) (σ i) * 1) -/ ring
 --> ⊢ ∀ (x : Pm), x ≠ σ ∧ x ≠ σ * Equiv.swap i j → sg σ * sg x * (JJ (σ i) (x i) (σ j) (x j) * ∏ k ∈ (univ.erase i).erase j, dl (σ k) (x k)) = 0
 · intro τ m;by_contra h
   --> τ : Pm;  m : τ ≠ σ ∧ τ ≠ σ * Equiv.swap i j
   --> h : ¬sg σ * sg τ * (JJ (σ i) (τ i) (σ j) (τ j) * ∏ k ∈ (univ.erase i).erase j, dl (σ k) (τ k)) = 0
   --> ⊢ False
   exact (pq (i:=i) (j:=j) fun k a b=>agr h k (by simp [a,b])).elim m.1 m.2
lemma JE:∑a,∑b,JK a b=EE := by
 simp only [JK,JJ,mul_sum,←sum_sub_distrib,EE,sum_comm (s:=(univ:Finset (Fin 32))) (t:=range 82)]
 --> ⊢ ∑ x ∈ range 82, ∑ x_1 ∈ range 82, ∑ x_2 ∈ range 82, ∑ y ∈ range 82, ∑ x_3, ∑ x_4, (CC (↑x_3 % 16) x * CC (↑x_3 % 16) x_1 * CC (↑x_4 % 16) x_2 * CC (↑x_4 % 16) y * ER x x_1 x_2 y - ss x_3 x_4 * (CC (↑x_3 % 16) x * CC (↑x_4 % 16) x_1 * CC (↑x_4 % 16) x_2 * CC (↑x_3 % 16) y * ER x x_1 x_2 y)) = ∑ p ∈ range 82, ∑ q ∈ range 82, ∑ r ∈ range 82, ∑ s ∈ range 82, (4 * (DM p q * DM r s) - 2 * (DM p s * DM r q)) * ER p q r s
 iterate 4 refine sum_congr rfl fun _ _=>?_
 --> x✝⁷ : ℕ;  x✝⁶ : x✝⁷ ∈ range 82;  x✝⁵ : ℕ;  x✝⁴ : x✝⁵ ∈ range 82;  x✝³ : ℕ;  x✝² : x✝³ ∈ range 82
 --> x✝¹ : ℕ;  x✝ : x✝¹ ∈ range 82
 --> ⊢ ∑ x, ∑ x_1, (CC (↑x % 16) x✝⁷ * CC (↑x % 16) x✝⁵ * CC (↑x_1 % 16) x✝³ * CC (↑x_1 % 16) x✝¹ * ER x✝⁷ x✝⁵ x✝³ x✝¹ - ss x x_1 * (CC (↑x % 16) x✝⁷ * CC (↑x_1 % 16) x✝⁵ * CC (↑x_1 % 16) x✝³ * CC (↑x % 16) x✝¹ * ER x✝⁷ x✝⁵ x✝³ x✝¹)) = (4 * (DM x✝⁷ x✝⁵ * DM x✝³ x✝¹) - 2 * (DM x✝⁷ x✝¹ * DM x✝³ x✝⁵)) * ER x✝⁷ x✝⁵ x✝³ x✝¹
 simp only [DM,sum_range (n:=16),sum_mul_sum]
 --> ⊢ … = (4 * ∑ i, ∑ j, CC (↑i) x✝⁷ * CC (↑i) x✝⁵ * (CC (↑j) x✝³ * CC (↑j) x✝¹) - 2 * ∑ i, ∑ j, CC (↑i) x✝⁷ * CC (↑i) x✝¹ * (CC (↑j) x✝³ * CC (↑j) x✝⁵)) * ER x✝⁷ x✝⁵ x✝³ x✝¹
 simp only [s32,mul_sum,←sum_sub_distrib,←sum_add_distrib,sum_mul]
 refine sum_congr rfl fun a _=>sum_congr rfl fun b _=>?_
 --> x✝⁸ : x✝⁹ ∈ range 82;  a : Fin 16;  x✝¹ : a ∈ univ;  b : Fin 16;  x✝ : b ∈ univ  ⊢ (long)
 simp [ss,Nat.mod_eq_of_lt a.2,Nat.mod_eq_of_lt b.2];ring
lemma PN (F:Facts):HI (fun x=>Ps x^2) W := (sl0 F (bS F) 0).c (fun x=>by rw [DP,one_mul]) (sum_congr rfl fun σ _=>by rw [orth F (by omega) (by omega)];/-> ⊢ sg σ ^ 2 = sg σ ^ 2 * if ↑(σ 0) % 16 = ↑(σ 0) % 16 then 1 else 0 -/ simp)
lemma PV (F:Facts):HI (fun x=>Pot x*Ps x^2) (W*(EE/2-(∑a∈range 9,Z a*(2*∑p∈range 82,∑q∈range 82,DM p q*VV a p q))+NR)) := by
 refine ((((hu fun i=>hu (sl2 F i)).d 2).sub (hr 9 fun a _=>(sl1 F (bV F a)).m (Z a))).add ((PN F).m NR)).c (fun x=>?_) ?_
 --> x : Cf
 --> ⊢ Pot x * Ps x ^ 2 = (∑ i, ∑ i_1, 1 / ‖x i - x i_1‖ * Ps x ^ 2) / 2 - ∑ i ∈ range 9, Z i * ∑ i_1, 1 / ‖x i_1 - R i‖ * Dt bs i_1 x ^ 2 + NR * Ps x ^ 2
 · simp only [DP,←sum_mul,←mul_assoc]
   --> ⊢ Pot x * Ps x ^ 2 = (∑ i, ∑ i_1, 1 / ‖x i - x i_1‖) * Ps x ^ 2 / 2 - (∑ i ∈ range 9, Z i * ∑ i_1, 1 / ‖x i_1 - R i‖) * Ps x ^ 2 + NR * Ps x ^ 2
   rw [tri (fun i j=>1/‖x i-x j‖) fun i j=>by rw [norm_sub_rev]]
   --> ⊢ Pot x * Ps x ^ 2 = (2 * ∑ i, ∑ j < i, 1 / ‖x i - x j‖ + ∑ i, 1 / ‖x i - x i‖) * Ps x ^ 2 / 2 - … + NR * Ps x ^ 2
   simp only [Pot,sub_self,norm_zero,div_zero,sum_const_zero];/-> ⊢ (∑ i, ∑ j < i, 1 / ‖x i - x j‖ - ∑ a ∈ range 9, Z a * ∑ i, 1 / ‖x i - R a‖ + NR) * Ps x ^ 2 = (2 * ∑ i, ∑ j < i, 1 / ‖x i - x j‖ + 0) * Ps x ^ 2 / 2 - … + NR * Ps x ^ 2 -/ ring
 --> ⊢ W * … = (∑ i, ∑ i_1, ∑ σ, sg σ ^ 2 * JK (σ i) (σ i_1)) / 2 - ∑ i ∈ range 9, Z i * (W * (2 * ∑ p ∈ range 82, ∑ q ∈ range 82, DM p q * VV i p q)) + NR * W
 · have e (σ:Pm):∑i,∑j,JK (σ i) (σ j)=EE:=by rw [←JE];/-> ⊢ ∑ i, ∑ j, JK (σ i) (σ j) = ∑ a, ∑ b, JK a b -/ exact Fintype.sum_equiv σ _ _ fun i=>Equiv.sum_comp σ _
   simp only [sum_comm (s:=(univ:Finset (Fin 32))) (t:=(univ:Finset Pm))]
   --> ⊢ … = (∑ y, ∑ x, ∑ x_1, sg y ^ 2 * JK (y x) (y x_1)) / 2 - … + NR * W
   simp only [mul_left_comm (Z _) W,←mul_sum,e,←sum_mul];rw [←W];/-> ⊢ … = W * EE / 2 - W * ∑ i ∈ range 9, Z i * … + NR * W -/ ring
@[fun_prop] lemma nsm:ContDiff ℝ (⊤:ℕ∞) (fun x:Space=>‖x‖^2) := contDiff_norm_sq ℝ
lemma Pc:ContDiff ℝ (⊤:ℕ∞) Ps := by
 refine ContDiff.sum fun σ _=>contDiff_const.mul (contDiff_prod fun k _=>ContDiff.sum fun p _=>contDiff_const.mul (contDiff_const.mul (ContDiff.norm_sq ℝ (by fun_prop))).exp)
lemma Pd (x i k):fderiv ℝ Ps x (ev i k)=Dt (db k) i x := by
 refine HasDerivAt.unique ((Pc.differentiable (by simp) x).hasFDerivAt.hasLineDerivAt (ev i k)) ?_
 --> ⊢ HasDerivAt (fun t => Ps (x + t • ev i k)) (Dt (db k) i x) 0
 simp only [←DP i,Dt]
 --> ⊢ HasDerivAt (fun t => ∑ σ, sg σ * (lc bs (σ i) ((x + t • ev i k) i) * ∏ k_1 ∈ univ.erase i, lc bs (σ k_1) ((x + t • ev i k) k_1))) (∑ σ, sg σ * (lc (db k) (σ i) (x i) * ∏ k ∈ univ.erase i, lc bs (σ k) (x k))) 0
 refine HasDerivAt.fun_sum fun σ _=>HasDerivAt.const_mul _ ?_
 --> σ : Pm;  x✝ : σ ∈ univ  ⊢ HasDerivAt (fun t => lc bs (σ i) ((x + t • ev i k) i) * …) … 0
 have e (t:ℝ):∏j∈univ.erase i,lc bs (σ j) ((x+t•ev i k) j)=∏j∈univ.erase i,lc bs (σ j) (x j):=prod_congr rfl fun j m=>by simp [ev,(mem_erase.1 m).1]
 simp only [e]
 --> ⊢ HasDerivAt (fun t => lc bs (σ i) ((x + t • ev i k) i) * ∏ j ∈ univ.erase i, lc bs (σ j) (x j)) (lc (db k) (σ i) (x i) * ∏ j ∈ univ.erase i, lc bs (σ j) (x j)) 0
 refine HasDerivAt.mul_const (HasDerivAt.fun_sum fun p _=>HasDerivAt.const_mul _ ?_) _
 --> p : ℕ;  x✝ : p ∈ range 82  ⊢ HasDerivAt (fun y => bs p ((x + y • ev i k) i)) (db k p (x i)) 0
 apply (((((hasDerivAt_id' (0:ℝ)).smul_const (ev i k i)).const_add (x i)).sub_const (cen p)).norm_sq.const_mul (-al p)).exp.congr_deriv
 --> ⊢ rexp (-al p * ‖x i + 0 • ev i k i - cen p‖ ^ 2) * (-al p * (2 * inner ℝ (x i + 0 • ev i k i - cen p) (1 • ev i k i))) = db k p (x i)
 simp [ev,EuclideanSpace.inner_single_right,db,bs,g,cen];/-> ⊢ rexp (-(al p * ‖x i - WithLp.toLp 2 fun k => ce p ↑k‖ ^ 2)) * (al p * (2 * ((x i).ofLp k - ce p ↑k))) = 2 * al p * ((x i).ofLp k - ce p ↑k) * rexp (-(al p * ‖x i - WithLp.toLp 2 fun k => ce p ↑k‖ ^ 2)) -/ ring
lemma PE (F:Facts):HI (fun x=>Kin Ps x+Pot x*Ps x^2) (W*UP) :=
 (((hu fun k=>sl1 F (bT F k)).d 2).add (PV F)).c (fun x=>by simp only [Kin,Pd,one_mul]) (by rw [UP,sum_range (n:=3),←mul_sum _ _ W];/-> ⊢ W * ((∑ i, 2 * ∑ p ∈ range 82, ∑ q ∈ range 82, DM p q * TT (↑i) p q) / 2 + (EE / 2 - ∑ a ∈ range 9, Z a * (2 * ∑ p ∈ range 82, ∑ q ∈ range 82, DM p q * VV a p q) + NR)) = (W * ∑ i, 2 * ∑ p ∈ range 82, ∑ q ∈ range 82, DM p q * TT (↑i) p q) / 2 + W * (EE / 2 - ∑ a ∈ range 9, Z a * (2 * ∑ p ∈ range 82, ∑ q ∈ range 82, DM p q * VV a p q) + NR) -/ ring)
lemma PP:Pauli 16 Ps := by
 intro i j n h x
 --> i j : Fin 32;  n : i ≠ j;  h : ↑i < 16 ↔ ↑j < 16;  x : Fin 32 → Space
 --> ⊢ Ps (x ∘ ⇑(Equiv.swap i j)) = -Ps x
 rw [Ps,Ps,←sum_neg_distrib]
 --> ⊢ ∑ σ, sg σ * ∏ k, lc bs (σ k) ((x ∘ ⇑(Equiv.swap i j)) k) = ∑ x_1, -(sg x_1 * ∏ k, lc bs (x_1 k) (x k))
 refine Fintype.sum_equiv (Equiv.mulRight (Equiv.swap i j)) _ _ fun σ=>?_
 --> σ : Equiv.Perm (Fin 32)
 --> ⊢ … = -(sg ((Equiv.mulRight (Equiv.swap i j)) σ) * ∏ k, lc bs (((Equiv.mulRight (Equiv.swap i j)) σ) k) (x k))
 simp only [Equiv.coe_mulRight,sw σ n h,neg_mul,neg_neg]
 --> ⊢ sg σ * ∏ k, lc bs (σ k) ((x ∘ ⇑(Equiv.swap i j)) k) = sg σ * ∏ k, lc bs ((σ * Equiv.swap i j) k) (x k)
 exact congrArg _ (Fintype.prod_equiv (Equiv.swap i j) _ _ fun k=>by simp)
lemma cut:∃b:Cf→ℝ,ContDiff ℝ (⊤:ℕ∞) b∧HasCompactSupport b∧b 0=1∧∀(σ:Pm) x,b (x∘σ)=b x := …  -- left out, as it's much like another proof
def CI (f:ℝ→Cf→ℝ):=∃v:ℝ→ℝ,Continuous v∧∀t,HI (f t) (v t)
lemma CI.add {f h} (a:CI f) (b:CI h):CI fun t x=>f t x+h t x := by
 obtain ⟨u,a,c⟩:=a;obtain ⟨v,b,d⟩:=b;/-> u : ℝ → ℝ;  a : Continuous u;  c : ∀ (t : ℝ), HI (f t) (u t);  v : ℝ → ℝ;  b : Continuous v;  d : ∀ (t : ℝ), HI (h t) (v t) -/ exact ⟨_,a.add b,fun t=>(c t).add (d t)⟩
lemma ci {b f:Cf→ℝ} (c:Continuous b) (s:HasCompactSupport b) (I:Integrable f) (m:ℝ→ℝ) (cm:Continuous m):CI fun t x=>m t*(b (t•x)*f x) := by
 obtain ⟨B,h⟩:=c.bounded_above_of_compact_support s
 --> B : ℝ;  h : ∀ (x : Cf), ‖b x‖ ≤ B
 have J (t:ℝ):Integrable fun x=>b (t•x)*f x:=I.bdd_mul (Continuous.aestronglyMeasurable (by fun_prop)) (ae_of_all _ fun x=>h _)
 exact ⟨_,cm.mul (continuous_of_dominated (fun t=>(J t).1) (fun t=>ae_of_all _ fun x=>by rw [norm_mul];exact mul_le_mul_of_nonneg_right (h _) (norm_nonneg _)) (I.norm.const_mul B) (ae_of_all _ fun x=>by fun_prop)),fun t=>(HI.mk (J t) rfl).m _⟩
lemma upper (F:Facts) {u} (h:UP<u):∃ψ,M.IsState ψ∧M.energy ψ<u := by
 obtain ⟨b,c,s,z,p⟩:=cut
 --> b : Cf → ℝ;  c : ContDiff ℝ (↑⊤) b;  s : HasCompactSupport b;  z : b 0 = 1
 --> p : ∀ (σ : Pm) (x : Fin 32 → Space), b (x ∘ ⇑σ) = b x
 have c0:=c.continuous
 --> c0 : Continuous b
 have c1:=c.continuous_fderiv (by simp)
 --> c1 : Continuous (fderiv ℝ b)
 let f (t:ℝ) x:=b (t•x)*Ps x
 have fc t:ContDiff ℝ (⊤:ℕ∞) (f t):=(c.comp (by fun_prop)).mul Pc
 have d t x v:fderiv ℝ (f t) x v=b (t•x)*fderiv ℝ Ps x v+Ps x*(t*fderiv ℝ b (t•x) v):=by
  have a:HasFDerivAt (f t) _ x:=((c.differentiable (by simp) _).hasFDerivAt.comp x ((hasFDerivAt_id (𝕜:=ℝ) x).const_smul t)).mul (Pc.differentiable (by simp) x).hasFDerivAt
  --> a : HasFDerivAt (f t) ((b ∘ (t • id)) x • fderiv ℝ Ps x + Ps x • fderiv ℝ b ((t • id) x) ∘SL (t • ContinuousLinearMap.id ℝ Cf)) x
  rw [a.fderiv];/-> ⊢ ((b ∘ (t • id)) x • fderiv ℝ Ps x + Ps x • fderiv ℝ b ((t • id) x) ∘SL (t • ContinuousLinearMap.id ℝ Cf)) v = … -/ simp
 have K k i:CI fun t x=>fderiv ℝ (f t) x (ev i k)^2:=by
  have I:Integrable fun x=>fderiv ℝ Ps x (ev i k)^2:=by simpa only [Pd,one_mul] using (sl0 F (bT F k) i).i
  have J:=((memLp_two_iff_integrable_sq (measurable_fderiv_apply_const ℝ Ps _).aestronglyMeasurable).2 I).integrable_mul ((memLp_two_iff_integrable_sq Pc.continuous.aestronglyMeasurable).2 (PN F).i)
  --> J : Integrable ((fun x => (fderiv ℝ Ps x) (ev i k)) * Ps) volume
  obtain ⟨v,a,H⟩:=((ci (by fun_prop) (cs2 s) I (fun _=>1) (by fun_prop)).add (ci (by fun_prop) (cs2 (s.fderiv_apply ℝ (ev i k))) (PN F).i (·^2) (by fun_prop))).add (ci (b:=fun x=>b x*fderiv ℝ b x (ev i k)) (by fun_prop) s.mul_right J (2*·) (by fun_prop))
  --> v : ℝ → ℝ;  a : Continuous v
  --> H : ∀ (t : ℝ), HI ((fun t x => 1 * (b (t • x) ^ 2 * (fderiv ℝ Ps x) (ev i k) ^ 2) + t ^ 2 * ((fderiv ℝ b (t • x)) (ev i k) ^ 2 * Ps x ^ 2) + 2 * t * (b (t • x) * (fderiv ℝ b (t • x)) (ev i k) * ((fun x => (fderiv ℝ Ps x) (ev i k)) * Ps) x)) t) (v t)
  exact ⟨v,a,fun t=>(H t).c (fun x=>by simp only [d,Pi.mul_apply];ring) rfl⟩
 choose T Tc TH using K
 --> T : Fin 3 → Fin 32 → ℝ → ℝ;  Tc : ∀ (k : Fin 3) (i : Fin 32), Continuous (T k i)
 --> TH : ∀ (k : Fin 3) (i : Fin 32) (t : ℝ), HI ((fun t x => (fderiv ℝ (f t) x) (ev i k) ^ 2) t) (T k i t)
 obtain ⟨V,Vc,VH⟩:=ci (by fun_prop) (cs2 s) (PV F).i (fun _=>1) (by fun_prop)
 --> V : ℝ → ℝ;  Vc : Continuous V
 --> VH : ∀ (t : ℝ), HI ((fun t x => 1 * (b (t • x) ^ 2 * (Pot x * Ps x ^ 2))) t) (V t)
 obtain ⟨N,Nc,NH⟩:=ci (by fun_prop) (cs2 s) (PN F).i (fun _=>1) (by fun_prop)
 --> N : ℝ → ℝ;  Nc : Continuous N
 --> NH : ∀ (t : ℝ), HI ((fun t x => 1 * (b (t • x) ^ 2 * Ps x ^ 2)) t) (N t)
 let E t:=(∑k,∑i,T k i t)/2+V t
 have n t:∫x,f t x^2=N t:=((NH t).c (fun x=>by simp only [f];ring) rfl).e
 have e t:∫x,Kin (f t) x+Pot x*f t x^2=E t:=(((hu fun k=>hu fun i=>TH k i t).d 2).add ((VH t).c (fun x=>by simp only [f];ring) rfl)).e
 have f0:f 0=Ps:=by ext x;/-> x : Cf  ⊢ f 0 x = Ps x -/ simp [f,z]
 have n0:N 0=W:=by rw [←n,f0,(PN F).e]
 have e0:E 0<u*N 0:=by rw [←e,f0,(PE F).e,n0];/-> ⊢ W * UP < u * W -/ nlinarith [Wp]
 have A:∀ᶠ t in 𝓝 0,E t<u*N t:=ContinuousAt.eventually_lt (Continuous.continuousAt (by unfold E;fun_prop)) (by fun_prop) e0
 have B:∀ᶠ t in 𝓝 0,0<N t:=continuousAt_const.eventually_lt Nc.continuousAt (by rw [n0];/-> ⊢ 0 < W -/ exact Wp)
 obtain ⟨t,t0,A,B⟩:=(A.and B).exists_gt
 --> t : ℝ;  t0 : 0 < t;  A : E t < u * N t;  B : 0 < N t
 obtain ⟨a,q⟩:∃a:ℝ,a^2=(N t)⁻¹:=⟨_,sq_sqrt (by positivity)⟩
 refine ⟨fun x=>a*f t x,⟨contDiff_const.mul (fc t),(s.comp_smul t0.ne').mul_right.mul_left,fun i j m l x=>?_,?_⟩,?_⟩
 --> i j : Fin 32;  m : i ≠ j;  l : ↑i < 16 ↔ ↑j < 16;  x : Fin 32 → Space
 --> ⊢ (fun x => a * f t x) (x ∘ ⇑(Equiv.swap i j)) = -(fun x => a * f t x) x
 · have:b (t•(x∘Equiv.swap i j))=b (t•x):=p (Equiv.swap i j) (t•x)
   simp only [f,this,PP i j m l x];/-> ⊢ a * (b (t • x) * -Ps x) = -(a * (b (t • x) * Ps x)) -/ ring
 --> ⊢ ∫ (x : Fin 32 → Space), (fun x => a * f t x) x ^ 2 = 1
 · simp only [mul_pow,integral_const_mul,n,q];/-> ⊢ (N t)⁻¹ * N t = 1 -/ field_simp
 --> ⊢ (M.energy fun x => a * f t x) < u
 · have k x:Kin (fun x=>a*f t x) x+Pot x*(a*f t x)^2=a^2*(Kin (f t) x+Pot x*f t x^2):=by
    simp only [Kin,fderiv_const_mul ((fc t).differentiable (by simp) x),ContinuousLinearMap.smul_apply,smul_eq_mul,mul_pow,←mul_sum];/-> ⊢ (a ^ 2 * ∑ i, ∑ i_1, (fderiv ℝ (f t) x) (ev i_1 i) ^ 2) / 2 + Pot x * (a ^ 2 * f t x ^ 2) = a ^ 2 * ((∑ k, ∑ i, (fderiv ℝ (f t) x) (ev i k) ^ 2) / 2 + Pot x * f t x ^ 2) -/ ring
   simp only [en F,k,integral_const_mul,e,q];/-> ⊢ (N t)⁻¹ * E t < u -/ rwa [inv_mul_lt_iff₀' B]
lemma fin (F:Facts) {l u} (h:l≤32*mu-16*ww 0-QQ/2+NR∧UP<u):Claim l∧¬Claim u := by
 obtain ⟨ψ,a,b⟩:=upper F h.2
 --> ψ : (Fin 32 → Space) → ℝ;  a : M.IsState ψ;  b : M.energy ψ < u
 have L:∀e∈M.energy ''{ψ|M.IsState ψ},l≤ e:=by rintro _ ⟨f,s,rfl⟩;/-> f : (Fin 32 → Space) → ℝ;  s : f ∈ {ψ | M.IsState ψ}  ⊢ l ≤ M.energy f -/ exact h.1.trans (lower F s)
 exact ⟨le_csInf ⟨_,ψ,a,rfl⟩ L,not_le.2 ((csInf_le ⟨l,L⟩ ⟨ψ,a,rfl⟩).trans_lt b)⟩
theorem main : Facts → Claim (-472.713) ∧ ¬Claim (-206.905) := fun F => fin F F.2.2.2.2.2.2.2.2.2.1
```
